# Turning C₃H₆N₂ into C₂H₆N₃⁺: bounds proved in Lean

## Problem

I want rigorous lower and upper bounds on the change in the ground-state energy of the molecule C₃H₆N₂ (SMILES CN1CC1=N) when the charge of C3 rises to 7, in hartree. It keeps its 38 electrons, and no nucleus moves. The number after an element's symbol is that nucleus's place in the list, counted from 1. The Hamiltonian is the nonrelativistic Coulomb one, with fixed point nuclei, and each energy includes their repulsion. The Lean file below gives their positions in bohr. Each energy is the infimum over states of every spin.

## Result

The exact value is between -29.2085 and -4.6361. The bounds differ by 84% of the size of the lower one.

## The claim in Lean 4

```lean
import Mathlib

open MeasureTheory

abbrev Space := EuclideanSpace ℝ (Fin 3)

/-- `N` quantum particles: their masses, their potential energy, and a condition on their wave function. -/
structure Particles (N : ℕ) where
  mass : Fin N → ℝ
  potential : (Fin N → Space) → ℝ
  Allowed : ((Fin N → Space) → ℝ) → Prop

def Particles.IsState {N : ℕ} (S : Particles N) (ψ : (Fin N → Space) → ℝ) : Prop :=
  ContDiff ℝ (⊤ : ℕ∞) ψ ∧ HasCompactSupport ψ ∧ S.Allowed ψ ∧ ∫ x, ψ x ^ 2 = 1

noncomputable def kinetic {N : ℕ} (mass : Fin N → ℝ) (ψ : (Fin N → Space) → ℝ)
    (x : Fin N → Space) : ℝ :=
  ∑ i, ∑ k, fderiv ℝ ψ x (Pi.single i (EuclideanSpace.single k 1)) ^ 2 / (2 * mass i)

noncomputable def Particles.energy {N : ℕ} (S : Particles N) (ψ : (Fin N → Space) → ℝ) : ℝ :=
  ∫ x, (kinetic S.mass ψ x + S.potential x * ψ x ^ 2)

noncomputable def Particles.groundEnergy {N : ℕ} (S : Particles N) : ℝ :=
  sInf (S.energy '' {ψ | S.IsState ψ})

/-- The Pauli principle for electrons, of which the first `up` have spin up and the rest spin down. -/
def Pauli {N : ℕ} (up : ℕ) (ψ : (Fin N → Space) → ℝ) : Prop :=
  ∀ i j : Fin N, i ≠ j → (i.val < up ↔ j.val < up) → ∀ x, ψ (x ∘ Equiv.swap i j) = -ψ x

/-- The Coulomb energy of electrons at `x`, among nuclei given as (charge, position). -/
noncomputable def coulomb {N : ℕ} (nuclei : List (ℝ × Space)) (x : Fin N → Space) : ℝ :=
  ∑ i, ((∑ j ∈ Finset.Iio i, 1 / ‖x i - x j‖) - (nuclei.map fun n => n.1 / ‖x i - n.2‖).sum)

/-- The Coulomb repulsion of the nuclei, with each pair counted once. -/
noncomputable def nuclearRepulsion : List (ℝ × Space) → ℝ
  | [] => 0
  | n :: rest => (rest.map fun m => n.1 * m.1 / ‖n.2 - m.2‖).sum + nuclearRepulsion rest

/-- `N` electrons, `up` of them with spin up, among fixed nuclei. -/
noncomputable def molecule (N up : ℕ) (nuclei : List (ℝ × Space)) : Particles N where
  mass _ := 1
  potential x := coulomb nuclei x + nuclearRepulsion nuclei
  Allowed := Pauli up

/-- The same particles, with a further condition on their wave function. -/
def Particles.restrict {N : ℕ} (S : Particles N) (P : ((Fin N → Space) → ℝ) → Prop) : Particles N :=
  { S with Allowed := fun ψ => S.Allowed ψ ∧ P ψ }

/-- The same particles, with `V` added to their potential energy. -/
def Particles.perturb {N : ℕ} (S : Particles N) (V : (Fin N → Space) → ℝ) : Particles N :=
  { S with potential := fun x => S.potential x + V x }

/-- The energy levels, by the min-max principle. They are counted from 0, with multiplicity. -/
noncomputable def Particles.level {N : ℕ} (S : Particles N) (k : ℕ) : ℝ :=
  sInf {E | ∃ ψ : Fin (k + 1) → (Fin N → Space) → ℝ, ∀ c : Fin (k + 1) → ℝ, ∑ a, c a ^ 2 = 1 →
    S.IsState (∑ a, c a • ψ a) ∧ S.energy (∑ a, c a • ψ a) ≤ E}

noncomputable def mean {N : ℕ} (f ψ : (Fin N → Space) → ℝ) : ℝ :=
  ∫ x, f x * ψ x ^ 2

/-- The value of `A` in the ground state, or its least value if there are several: the lower limit of
`A ψ` as the energy of `ψ` tends to the lowest. -/
noncomputable def Particles.groundValue {N : ℕ} (S : Particles N) (A : ((Fin N → Space) → ℝ) → ℝ) : ℝ :=
  sSup {a | ∃ ε > 0, ∀ ψ, S.IsState ψ → S.energy ψ ≤ S.groundEnergy + ε → a ≤ A ψ}

noncomputable def changed : List (ℝ × Space) :=
  [(6, !₂[0.234, 1.151, 3.162]), (7, !₂[-0.816, -0.11, 1.003]), (7, !₂[0.187, -2.433, -0.145]),
   (6, !₂[-0.059, -0.036, -1.459]), (7, !₂[0.2, 1.166, -3.457]), (1, !₂[-0.318, 3.136, 3.11]),
   (1, !₂[-0.532, 0.288, 4.871]), (1, !₂[2.303, 1.03, 3.219]), (1, !₂[-1.168, -3.944, -0.388]),
   (1, !₂[2.079, -3.045, 0.365]), (1, !₂[-0.216, 3.042, -3.348])]

noncomputable def nuclei : List (ℝ × Space) :=
  [(6, !₂[0.234, 1.151, 3.162]), (7, !₂[-0.816, -0.11, 1.003]), (6, !₂[0.187, -2.433, -0.145]),
   (6, !₂[-0.059, -0.036, -1.459]), (7, !₂[0.2, 1.166, -3.457]), (1, !₂[-0.318, 3.136, 3.11]),
   (1, !₂[-0.532, 0.288, 4.871]), (1, !₂[2.303, 1.03, 3.219]), (1, !₂[-1.168, -3.944, -0.388]),
   (1, !₂[2.079, -3.045, 0.365]), (1, !₂[-0.216, 3.042, -3.348])]

noncomputable def quantity : ℝ :=
  (molecule 38 19 changed).groundEnergy
    - (molecule 38 19 nuclei).groundEnergy

def Claim (bound : ℝ) : Prop :=
  bound ≤ quantity
```

## Numerical facts

These assertions were checked in ball arithmetic. The proof assumes them, as the proposition `Facts` about exact real numbers, with their definitions in the namespace `Numerics`. A body of `...` stands for an array in the certificate.

```python
# Left out here: 94 repetitive lines, which define qm_gauss_derivative, qm_gauss_coefficient, qm_boys_down, qm_hermite_coulomb, qm_expansion, qm_product, qm_overlap, qm_slopes, qm_triple, qm_cell, qm_below_gaussian, qm_below_shell and more.

def dd(x: Real, y: Real, z: Real, u: Real, v: Real, w: Real) -> Real:
    i = x - u
    j = y - v
    k = z - w
    return i * i + j * j + k * k

def vol(p: Real) -> Real:
    t = pi / p
    return t * sqrt(t)

def ek(a: Real, b: Real, D: Real) -> Real:
    return exp(-(a * b / (a + b)) * D)

def mid(a: Real, b: Real, x: Real, y: Real) -> Real:
    return (a * x + b * y) / (a + b)

def ov(a: Real, b: Real, D: Real) -> Real:
    return ek(a, b, D) * vol(a + b)

def kin(a: Real, b: Real, D: Real) -> Real:
    m = a * b / (a + b)
    return ov(a, b, D) * (m * (3 - 2 * m * D))

def kin2(a: Real, b: Real, D: Real) -> Real:
    m = a * b / (a + b)
    return ov(a, b, D) * (m * m * (15 - 20 * m * D + 4 * (m * D) ** 2))

tsp = 2 / sqrt(pi)

# erf(sqrt(m D)) / sqrt(D)
tiny = 0.0000000000000012345
def soft(m: Real, D: Real) -> Real:
    r = sqrt(D)
    return tsp * sqrt(m) * boys(0, m * D) if D < tiny else erf(sqrt(m) * r) / r

def cou(a: Real, b: Real, D: Real) -> Real:
    return vol(a) * vol(b) * soft(a * b / (a + b), D)

def tw(i: Nat, j: Nat) -> Real:
    return real(1) if j == i else real(2)

def dl(i: Nat, j: Nat) -> Real:
    return real(1) if i == j else real(0)

def nZ(z: Real, a: Nat) -> Real:
    return real(6) if a == 0 else real(7) if a == 1 else z if a == 2 else real(6) if a == 3 else real(7) if a == 4 else real(1)

def nX(a: Nat, k: Nat) -> Real:
    return (real(0.234) if k == 0 else real(1.151) if k == 1 else real(3.162)) if a == 0 else (real(-0.816) if k == 0 else real(-0.11) if k == 1 else real(1.003)) if a == 1 else (real(0.187) if k == 0 else real(-2.433) if k == 1 else real(-0.145)) if a == 2 else (real(-0.059) if k == 0 else real(-0.036) if k == 1 else real(-1.459)) if a == 3 else (real(0.2) if k == 0 else real(1.166) if k == 1 else real(-3.457)) if a == 4 else (real(-0.318) if k == 0 else real(3.136) if k == 1 else real(3.11)) if a == 5 else (real(-0.532) if k == 0 else real(0.288) if k == 1 else real(4.871)) if a == 6 else (real(2.303) if k == 0 else real(1.03) if k == 1 else real(3.219)) if a == 7 else (real(-1.168) if k == 0 else real(-3.944) if k == 1 else real(-0.388)) if a == 8 else (real(2.079) if k == 0 else real(-3.045) if k == 1 else real(0.365)) if a == 9 else (real(-0.216) if k == 0 else real(3.042) if k == 1 else real(-3.348)) if a == 10 else real(0)

def enn(z: Real) -> Real:
    return sum(nZ(z, a) * nZ(z, b) / sqrt(sum((nX(a, k) - nX(b, k)) ** 2 for k in range(3))) for a in range(11) for b in range(a))

small = 0.00001
def pos(x: Real) -> Real:
    return max(x, small)

# Lower bound c exp(-a |x - X|^2) >= cA + cS * (m - X).(x - m) for |x - m| <= R, where D = |m - X|^2.
def cFar(c: Real, a: Real, r: Real) -> Real:
    return min(0, c) * exp(-a * max(0, r) ** 2)

c14 = real(14)
e14 = exp(-c14)

def cS(c: Real, a: Real, D: Real, R: Real) -> Real:
    return 0 if c14 < a * D else -2 * a * c * exp(-a * D) if a * R * R < 0.7 else 0

def cA(c: Real, a: Real, D: Real, R: Real) -> Real:
    return (c * exp(-a * D) * (1 - a * R * R if 0 < c else exp(2 * a * (sqrt(D) * R)) - 2 * a * (sqrt(D) * R))
        ) if not c14 < a * D and a * R * R < 0.7 else 0 if 0 < c else c * e14 if c14 < a * (D / 2 - R * R) else cFar(c, a, sqrt(D) - R)

def pM() -> Nat: ...
def pP() -> Nat: ...
def pW() -> Nat: ...
def pT() -> Nat: ...
def pa0(A: Nat, p: Nat) -> Real: ...
def pX(A: Nat, p: Nat, k: Nat) -> Real: ...
def pC(A: Nat, a: Nat, p: Nat) -> Real: ...
def oc(t: Nat) -> Real: ...
def ob(t: Nat) -> Real: ...
def bA(e: Nat) -> Nat: ...
def bB(e: Nat) -> Nat: ...
def pD(A: Nat, i: Nat, j: Nat) -> Real: ...
def pI(A: Nat, i: Nat, t: Nat) -> Nat: ...
def pV(A: Nat, i: Nat, t: Nat) -> Real: ...
mu = 0.82
nu = 0.83
oB = 0.8500001
MM = pM()
PP = pP()

def pa(A: Nat, p: Nat) -> Real:
    return max(pa0(A, p), 0.9)

def omin(r: Real, s: Real) -> Real:
    return sum(min(oc(t) * exp(ob(t) * r ** 2), oc(t) * exp(ob(t) * s ** 2)) for t in range(pT()))

def omesh(i: Nat) -> Real:
    return i / 65536

otail = oc(0) + sum(oc(t + 1) * exp((ob(t + 1) - ob(0)) * 64) if oc(t + 1) < 0 else 0 for t in range(pT() - 1))
assert 0 < pT() and nu ** 2 <= ob(0) and all(ob(t) < oB and ob(t) <= ob(0) for t in range(pT()))
assert 1 <= otail * exp((ob(0) - nu ** 2) * 64) * (tsp * (nu - mu))
assert all(omesh(i + 1) <= omin(omesh(i), omesh(i + 1)) * (1 - erf(mu * omesh(i + 1))) for i in range(524288))
pe = 15
def blk(A: Nat, B: Nat) -> Nat:
    return A * (A + 1) // 2 + B

assert all(bA(blk(A, B)) == A and bB(blk(A, B)) == B for A in range(5) for B in range(A + 1))

@table(pe, PP, PP)
def qa(e: Nat, p: Nat, r: Nat) -> Real:
    return pa(bA(e), p) + pa(bB(e), r)

def pdd(A: Nat, p: Nat, B: Nat, r: Nat) -> Real:
    return dd(pX(A, p, 0), pX(A, p, 1), pX(A, p, 2), pX(B, r, 0), pX(B, r, 1), pX(B, r, 2))

@table(pe, PP, PP)
def qK(e: Nat, p: Nat, r: Nat) -> Real:
    return ek(pa(bA(e), p), pa(bB(e), r), pdd(bA(e), p, bB(e), r))

@table(pe, PP, PP, 3)
def qX(e: Nat, p: Nat, r: Nat, k: Nat) -> Real:
    return mid(pa(bA(e), p), pa(bB(e), r), pX(bA(e), p, k), pX(bB(e), r, k))

pi3 = pi ** 3
def oterm(b: Real, d: Real, E: Real) -> Real:
    return exp(b * E / d) / (d * sqrt(d))

def oint(p: Real, q: Real, D: Real) -> Real:
    m = p * q
    s = p + q
    E = m * D
    return pi3 * sum(oc(t) * oterm(ob(t), m - ob(t) * s, E) for t in range(pT()))

def prim(e: Nat, p: Nat, q: Nat, r: Nat, s: Nat) -> Real:
    return qK(e, p, r) * qK(e, q, s) * oint(qa(e, p, r), qa(e, q, s), dd(qX(e, p, r, 0), qX(e, p, r, 1), qX(e, p, r, 2), qX(e, q, s, 0), qX(e, q, s, 1), qX(e, q, s, 2)))

@table(pe, PP, PP, PP, PP)
def U0(e: Nat, p: Nat, q: Nat, r: Nat, s: Nat) -> Real:
    return 0 if p < q else prim(e, p, q, r, s)

@table(pe, PP, PP, PP, MM)
def U1(e: Nat, p: Nat, q: Nat, r: Nat, d: Nat) -> Real:
    return sum(0 if pC(bB(e), d, s) == 0 else pC(bB(e), d, s) * (U0(e, q, p, s, r) if p < q else U0(e, p, q, r, s)) for s in range(PP))

@table(pe, MM, MM, PP, PP)
def U2(e: Nat, c: Nat, d: Nat, p: Nat, q: Nat) -> Real:
    return sum(0 if pC(bB(e), c, r) == 0 else pC(bB(e), c, r) * U1(e, p, q, r, d) for r in range(PP))

@table(pe, MM, MM, MM, PP)
def U3(e: Nat, c: Nat, d: Nat, b: Nat, p: Nat) -> Real:
    return sum(0 if pC(bA(e), b, q) == 0 else pC(bA(e), b, q) * U2(e, c, d, p, q) for q in range(PP))

NN = MM * MM
@table(pe, NN, NN)
def U4(e: Nat, j: Nat, i: Nat) -> Real:
    return sum(0 if pC(bA(e), i // MM, p) == 0 else pC(bA(e), i // MM, p) * U3(e, j // MM, j % MM, i % MM, p) for p in range(PP))

def pG(A: Nat, i: Nat, B: Nat, j: Nat) -> Real:
    return U4(blk(B, A), i, j) if A < B else U4(blk(A, B), j, i)

assert psd(5 * NN, lambda i, j: (pD(i // NN, i % NN, j % NN) if i // NN == j // NN else 0) - pG(i // NN, i % NN, j // NN, j % NN))
assert all(pI(A, i, t) < NN for A in range(5) for i in range(NN) for t in range(pW()))

@table(5, NN, NN)
def pLD(A: Nat, l: Nat, i: Nat) -> Real:
    return sum(0 if pD(A, i, pI(A, l, t)) == 0 else pD(A, i, pI(A, l, t)) * pV(A, l, t) for t in range(pW()))

@table(5, NN, NN)
def pB(A: Nat, k: Nat, l: Nat) -> Real:
    return 2 * sum(pV(A, k, t) if pI(A, k, t) == l else 0 for t in range(pW())) - sum(0 if pLD(A, l, pI(A, k, t)) == 0 else pLD(A, l, pI(A, k, t)) * pV(A, k, t) for t in range(pW()))

@table(5, MM, MM)
def pS(A: Nat, a: Nat, b: Nat) -> Real:
    return sum(pC(A, a, p) * sum(pC(A, b, q) * ov(pa(A, p), pa(A, q), pdd(A, p, A, q)) for q in range(PP)) for p in range(PP))

assert all(psd(2 * MM, lambda p, q: dl(p, q) - dl(p % 2, q % 2) * pS(A, p // 2, q // 2)) for A in range(5))

def Oadim(i: Nat) -> Nat: ...
def Oapar(i: Nat) -> Real: ...
def Oaa0(j: Nat) -> Real: ...
def OaX0(j: Nat, k: Nat) -> Real: ...
def Oaat(j: Nat) -> Nat: ...
def Oavc(v: Nat) -> Real: ...
def Oapc(j: Nat) -> Real: ...
def Oaee(j: Nat) -> Real: ...
def OaCd(k: Nat, b: Nat) -> Real: ...
def OaL(j: Nat, k: Nat) -> Real: ...
def OaPh(k: Nat, a: Nat) -> Real: ...
def OaL2(k: Nat, l: Nat) -> Real: ...
def Oalo(s: Nat, i: Nat, k: Nat) -> Real: ...
def Oahi(s: Nat, i: Nat, k: Nat) -> Real: ...
def Oach(s: Nat, i: Nat) -> Nat: ...
def Oaax(s: Nat, i: Nat) -> Nat: ...
OaN = Oadim(0)
OanV = Oadim(1)
Oan3 = OaN + 5 * PP
Oan = Oan3 + OanV + Oadim(2)
Oan2 = Oan3 + OaN
Oam = Oadim(3)
OaK = Oam + (5 * MM + Oadim(4))
Oakap = Oapar(0)
Oadel = Oapar(1)
Oaeta = Oapar(2)

@table(Oan, 3)
def OaX(j: Nat, k: Nat) -> Real:
    return nX(Oaat(j), k) if Oaat(j) < 11 else OaX0(j, k)

@table(Oan)
def Oaa(j: Nat) -> Real:
    return pos(Oaa0(j))

assert 0 < Oadel and Oaeta < 1 and all(0 <= Oapc(j) and 0 < Oaee(j) and Oapc(j) * Oaee(j) <= vol(Oaa(j)) for j in range(Oan))
assert all(0.9 < Oaa0(OaN + (A * PP + p)) and Oaa0(OaN + (A * PP + p)) == pa0(A, p) and all(OaX(OaN + (A * PP + p), k) == pX(A, p, k) for k in range(3)) for A in range(5) for p in range(PP))

@table(2, Oan)
def Oac(s: Nat, j: Nat) -> Real:
    return Oapc(j) + sum(Oavc(v) if Oan3 + v == j else 0 for v in range(OanV)) if s == 0 else -(Oapc(j) / Oaa(j))

def Oatb(s: Nat) -> Real:
    return -Oakap if s == 0 else -Oaeta

def Oage(s: Nat, G: Nat, t: Nat) -> Nat: ...
def Oagl(s: Nat, G: Nat) -> Nat: ...
def Oagn(s: Nat, G: Nat) -> Nat: ...
def Oagr(s: Nat, i: Nat) -> Nat: ...
def OaleafG(s: Nat, G: Nat, i: Nat) -> Real:
    @table(Oan)
    def c(j: Nat) -> Real:
        return Oac(s, j) * (1 - real(sum(1 if Oage(s, G, e) == j else 0 for e in range(Oagl(s, G)))))
    @table(3)
    def m(k: Nat) -> Real:
        return (Oalo(s, i, k) + Oahi(s, i, k)) / 2
    def h(k: Nat) -> Real:
        return (Oahi(s, i, k) - Oalo(s, i, k)) / 2
    R = sqrt(h(0) ** 2 + h(1) ** 2 + h(2) ** 2)
    @table(Oan)
    def D(j: Nat) -> Real:
        return 0 if c(j) == 0 else dd(m(0), m(1), m(2), OaX(j, 0), OaX(j, 1), OaX(j, 2))
    @table(Oan)
    def t(j: Nat) -> Real:
        return 0 if c(j) == 0 else cS(c(j), Oaa(j), D(j), R)
    return sum(0 if c(j) == 0 else cA(c(j), Oaa(j), D(j), R) for j in range(Oan)) - sum(h(k) * abs(sum(0 if t(j) == 0 else t(j) * (m(k) - OaX(j, k)) for j in range(Oan))) for k in range(3))

def Oaleaf(s: Nat, G: Nat, i: Nat) -> Real:
    @table(3)
    def m(k: Nat) -> Real:
        return (Oalo(s, i, k) + Oahi(s, i, k)) / 2
    def h(k: Nat) -> Real:
        return (Oahi(s, i, k) - Oalo(s, i, k)) / 2
    R = sqrt(h(0) ** 2 + h(1) ** 2 + h(2) ** 2)
    @table(Oagl(s, G))
    def D(j: Nat) -> Real:
        return 0 if Oac(s, Oage(s, G, j)) == 0 else dd(m(0), m(1), m(2), OaX(Oage(s, G, j), 0), OaX(Oage(s, G, j), 1), OaX(Oage(s, G, j), 2))
    @table(Oagl(s, G))
    def t(j: Nat) -> Real:
        return 0 if Oac(s, Oage(s, G, j)) == 0 else cS(Oac(s, Oage(s, G, j)), Oaa(Oage(s, G, j)), D(j), R)
    return sum(0 if Oac(s, Oage(s, G, j)) == 0 else cA(Oac(s, Oage(s, G, j)), Oaa(Oage(s, G, j)), D(j), R) for j in range(Oagl(s, G))) - sum(h(k) * abs(sum(0 if t(j) == 0 else t(j) * (m(k) - OaX(Oage(s, G, j), k)) for j in range(Oagl(s, G)))) for k in range(3))

@table(2, Oadim(7))
def Oagf(s: Nat, G: Nat) -> Real:
    return OaleafG(s, G, Oagn(s, G))

assert all((Oach(s, i) == 0 and (all(Oage(s, Oagr(s, i), t) < Oan for t in range(Oagl(s, Oagr(s, i)))) and all(Oalo(s, Oagn(s, Oagr(s, i)), k) <= Oalo(s, i, k) and Oahi(s, i, k) <= Oahi(s, Oagn(s, Oagr(s, i)), k) for k in range(3)) and Oatb(s) <= Oagf(s, Oagr(s, i)) + Oaleaf(s, Oagr(s, i), i))) or (i < Oach(s, i) and Oach(s, i) + 1 < Oadim(5 + s) and Oaax(s, i) < 3 and Oalo(s, Oach(s, i) + 1, Oaax(s, i)) <= Oahi(s, Oach(s, i), Oaax(s, i)) and all(Oalo(s, Oach(s, i), k) <= Oalo(s, i, k) and Oahi(s, i, k) <= Oahi(s, Oach(s, i) + 1, k) and (k == Oaax(s, i) or Oahi(s, i, k) <= Oahi(s, Oach(s, i), k) and Oalo(s, Oach(s, i) + 1, k) <= Oalo(s, i, k)) for k in range(3))) for s in range(2) for i in range(Oadim(5 + s)))
assert all(0 < Oadim(5 + s) and all(Oalo(s, 0, k) <= -128 and 128 <= Oahi(s, 0, k) for k in range(3)) and Oatb(s) <= sum(cFar(Oac(s, j), Oaa(j), 128 - sqrt(OaX(j, 0) ** 2 + OaX(j, 1) ** 2 + OaX(j, 2) ** 2)) for j in range(Oan)) for s in range(2))

def OaD(p: Nat, q: Nat) -> Real:
    return dd(OaX(p, 0), OaX(p, 1), OaX(p, 2), OaX(q, 0), OaX(q, 1), OaX(q, 2))

@table(Oan, Oan)
def OaG(i: Nat, j: Nat) -> Real:
    return 1 / (4 * pi * ((1 - Oaeta) / 2)) * cou(Oaa(i), Oaa(j), OaD(i, j))

@table(Oan, Oam)
def OaGC(i: Nat, k: Nat) -> Real:
    return sum(OaCd(k, p) * OaG(i, p) for p in range(OaN))

def OaH(i: Nat, j: Nat) -> Real:
    return OaG(i, j) - sum(0 if OaL(j, k) == 0 else OaL(j, k) * OaGC(i, k) for k in range(Oam))

@table(Oan, OaN)
def OaHt(j: Nat, p: Nat) -> Real:
    return OaH(p, j)

@table(Oan, Oam)
def OaCH(j: Nat, k: Nat) -> Real:
    return OaL(j, k) - sum(OaCd(k, p) * OaHt(j, p) for p in range(OaN))

assert psd(Oan, lambda i, j: (Oaee(i) if i == j else 0) - (OaH(i, j) + sum(0 if OaL(i, k) == 0 else OaL(i, k) * OaCH(j, k) for k in range(Oam))))

@table(Oan3 + OanV, Oan3 + OanV)
def Oak(i: Nat, j: Nat) -> Real:
    return ek(Oaa(i), Oaa(j), OaD(i, j))

@table(Oan3 + OanV, Oan3 + OanV)
def Oap(i: Nat, j: Nat) -> Real:
    return Oaa(i) + Oaa(j)

@table(Oan3 + OanV, Oan3 + OanV, 3)
def OaM(i: Nat, j: Nat, k: Nat) -> Real:
    return mid(Oaa(i), Oaa(j), OaX(i, k), OaX(j, k))

def OaD3(i: Nat, j: Nat, l: Nat) -> Real:
    return dd(OaX(i, 0), OaX(i, 1), OaX(i, 2), OaM(j, l, 0), OaM(j, l, 1), OaM(j, l, 2))

@table(OaN, Oan3)
def Oahg(j: Nat, i: Nat) -> Real:
    return kin(Oaa(j), Oaa(i), OaD(j, i)) + sum(Oavc(v) * (Oak(Oan3 + v, j) * ov(Oaa(i), Oap(Oan3 + v, j), OaD3(i, Oan3 + v, j))) for v in range(OanV))

def Oatv(i: Nat, j: Nat) -> Real:
    return sum(Oavc(v) * (Oak(Oan3 + v, j) * kin(Oaa(i), Oap(Oan3 + v, j), OaD3(i, Oan3 + v, j))) for v in range(OanV))

@table(OanV, OanV)
def Oawc(v: Nat, w: Nat) -> Real:
    return tw(v, w) * (Oavc(v) * Oavc(w) * Oak(Oan3 + v, Oan3 + w))

Oacut = real(33.0001)
Oasm = exp(-Oacut)

def Oao4(i: Nat, j: Nat, v: Nat, w: Nat) -> Real:
    s = Oap(i, j) + Oap(v, w)
    x = Oap(i, j) * Oap(v, w) / s * dd(OaM(i, j, 0), OaM(i, j, 1), OaM(i, j, 2), OaM(v, w, 0), OaM(v, w, 1), OaM(v, w, 2))
    return 0 if Oacut < x else exp(-x) / (s * sqrt(s))

Oaerr = pi * sqrt(pi) * sum(abs(tw(v, w) * (Oavc(v) * Oavc(w))) * (Oasm / (Oap(Oan3 + v, Oan3 + w) * sqrt(Oap(Oan3 + v, Oan3 + w)))) for v in range(OanV) for w in range(v + 1))

@table(OaN, OaN)
def Oahh(i: Nat, j: Nat) -> Real:
    return 0 if i < j else kin2(Oaa(i), Oaa(j), OaD(i, j)) + Oatv(i, j) + Oatv(j, i) + pi * sqrt(pi) * (0 if Oak(i, j) < Oasm else Oak(i, j) * sum(0 if Oak(Oan3 + v, Oan3 + w) < Oasm else Oawc(v, w) * Oao4(i, j, Oan3 + v, Oan3 + w) for v in range(OanV) for w in range(v + 1)))

@table(Oan2, Oan2)
def OaS(i: Nat, j: Nat) -> Real:
    return (ov(Oaa(i), Oaa(j), OaD(i, j)) if j < Oan3 else Oahg(j - Oan3, i)) if i < Oan3 else Oahg(i - Oan3, j) if j < Oan3 else (Oahh(j - Oan3, i - Oan3) if i < j else Oahh(i - Oan3, j - Oan3)) + dl(i, j) * (OaN * Oaerr)

@table(OaK, Oan2)
def OaC(k: Nat, b: Nat) -> Real:
    return (OaCd(k, b) if b < OaN else 0) if k < Oam else sum(pC((k - Oam) // MM, (k - Oam) % MM, p) if OaN + ((k - Oam) // MM * PP + p) == b else 0 for p in range(PP)) if k - Oam < 5 * MM else OaCd(k, b)

@table(OaN, Oam)
def OaO(a: Nat, k: Nat) -> Real:
    return sum(OaC(k, b) * OaS(b, a) for b in range(Oan2))

@table(OaN, Oan2)
def OaT(a: Nat, b: Nat) -> Real:
    return dl(Oan3 + a, b) + Oakap * dl(a, b) + sum(OaO(a, k) * OaC(k, b) for k in range(Oam))

@table(OaN, OaN)
def OaA(a: Nat, c: Nat) -> Real:
    return sum(OaT(a, b) * OaS(b, c) for b in range(Oan2))

@table(OaK, Oan2)
def OaR(k: Nat, b: Nat) -> Real:
    return OaC(k, b) - sum(OaPh(k, a) * OaT(a, b) for a in range(OaN))

@table(Oan2, Oan2)
def OaSd(i: Nat, j: Nat) -> Real:
    return 1 / Oadel * OaS(i, j)

@table(OaK, Oan2)
def OaRS(l: Nat, i: Nat) -> Real:
    return sum(OaR(l, j) * OaSd(i, j) for j in range(Oan2))

@table(OaK, OaN)
def OaPA(l: Nat, i: Nat) -> Real:
    return sum(OaPh(l, j) * OaA(i, j) for j in range(OaN))

@table(OaK, OaK)
def OaG2(k: Nat, l: Nat) -> Real:
    return sum(OaPh(k, i) * OaPA(l, i) for i in range(OaN)) + sum(OaR(k, i) * OaRS(l, i) for i in range(Oan2))

@table(OaK, OaK)
def OaLG(l: Nat, i: Nat) -> Real:
    return sum(OaL2(l, j) * OaG2(i, j) for j in range(OaK))

def OaQ(k: Nat, l: Nat) -> Real:
    return 2 * OaL2(k, l) - sum(OaL2(k, i) * OaLG(l, i) for i in range(OaK)) - ((real(1) if k < Oam else real(0)) if k == l else 0)

def LaYQ(A: Nat, p: Nat, q: Nat, r: Nat, s: Nat) -> Real: ...
def LaYC(A: Nat, p: Nat, q: Nat, r: Nat, s: Nat) -> Real: ...
def LaYX(A: Nat, p: Nat, q: Nat, r: Nat, s: Nat) -> Real: ...
def Lav(A: Nat, p: Nat, q: Nat) -> Real: ...
def Laq(A: Nat, j: Nat) -> Real: ...
def Law0(A: Nat, j: Nat) -> Real: ...
def Laeps(A: Nat) -> Real: ...
def LaB(A: Nat) -> Real: ...
def Laat(v: Nat) -> Nat: ...
def Lamesh(i: Nat) -> Real: ...

def LaDm(A: Nat, a: Nat, b: Nat, c: Nat, d: Nat) -> Real:
    return pB(A, a * MM + b, c * MM + d) / 2 - LaYQ(A, a, b, c, d) - LaYC(A, a, c, d, b) + LaYX(A, a, c, d, b) + 2 * LaYX(A, a, d, c, b)

assert all(psd(MM * MM, lambda i, j: LaYQ(A, i // MM, i % MM, j // MM, j % MM)) and psd(MM * MM, lambda i, j: LaYC(A, i // MM, i % MM, j // MM, j % MM)) and psd(MM * MM, lambda i, j: LaYX(A, i // MM, i % MM, j // MM, j % MM)) and psd(MM * MM, lambda i, j: LaDm(A, i // MM, i % MM, j // MM, j % MM) + LaDm(A, i % MM, i // MM, j % MM, j // MM)) for A in range(5))

@table(5, MM, MM)
def LaXm(A: Nat, p: Nat, q: Nat) -> Real:
    return sum(dl(r, s) * (2 * LaYQ(A, p, r, q, s) + 2 * LaYQ(A, r, p, s, q) - LaYQ(A, p, r, s, q) - LaYQ(A, r, p, q, s) - LaYC(A, p, r, q, s) - 3 * LaYX(A, p, r, q, s)) + Lav(A, r, s) * (LaYC(A, p, q, r, s) + LaYC(A, r, s, p, q)) for r in range(MM) for s in range(MM))

def LaCm(A: Nat) -> Real:
    return sum(LaYQ(A, p, q, r, s) * (4 * dl(p, r) * dl(q, s) - 2 * dl(p, s) * dl(q, r)) + LaYC(A, p, q, r, s) * (Lav(A, p, q) * Lav(A, r, s)) for p in range(MM) for q in range(MM) for r in range(MM) for s in range(MM))

Lath = 1 - 8 * sum(Laeps(A) for A in range(11))
Lawe = 1 / (2 * mu ** 2)

def Law(A: Nat, j: Nat) -> Real:
    return pos(Law0(A, j))

def LaPl(A: Nat, r: Real, R: Real, k: Nat) -> Real:
    return qm_below_poles(Laeps(A), -nZ(3.4, A), 4, r, R, k) + sum(qm_below_soft(Laq(A, j), 1 / sqrt(Lawe + Law(A, j)), 4, r, R, k) for j in range(4)) + sum(qm_below_gaussian(-(Lath * Oavc(v)) if Laat(v) == A else 0, Oaa(Oan3 + v), 4, r, R, k) for v in range(OanV))

assert 0 < Lath and Lamesh(0) == 0 and Lamesh(700) == 0 and all(0 < Laeps(A) for A in range(11))
assert all(LaB(A) <= LaPl(A, Lamesh(i), Lamesh(i + 1), 0) + sum(min(0, LaPl(A, Lamesh(i), Lamesh(i + 1), k + 1)) for k in range(4)) for A in range(11) for i in range(700))

def LaZ(k: Nat, l: Nat) -> Real:
    return 0 if k < Oam or l < Oam else (LaXm((k - Oam) // MM, (k - Oam) % MM, (l - Oam) % MM) if (k - Oam) // MM == (l - Oam) // MM else 0) if k - Oam < 5 * MM and l - Oam < 5 * MM else dl(k, l)

assert psd(OaK, lambda k, l: LaZ(k, l) + Lath * OaQ(k, l))

Lae = sum(LaB(A) for A in range(11)) - Lath * (Oakap + Oadel)
Latr = sum(OaC(Oam + (5 * MM + k), i) * sum(OaC(Oam + (5 * MM + k), j) * OaS(i, j) for j in range(Oan2)) for k in range(Oadim(4)) for i in range(Oan2))
Laref = sum(Laq(A, i) * soft(1 / (Law(A, i) + Law(B, j)), dd(nX(A, 0), nX(A, 1), nX(A, 2), nX(B, 0), nX(B, 1), nX(B, 2))) * Laq(B, j) for A in range(11) for i in range(4) for B in range(11) for j in range(4))
Lac0 = enn(3.4) - 38 * (1 / sqrt(2 * pi * Lawe)) - Laref / 2
LaE = 38 * Lae - 2 * Latr - sum(LaCm(A) for A in range(5)) + Lac0
assert all(Laat(v) < 11 and Laat(v) == Oaat(Oan3 + v) for v in range(OanV))
assert show(LaE) < 0

def Obdim(i: Nat) -> Nat: ...
def Obpar(i: Nat) -> Real: ...
def Oba0(j: Nat) -> Real: ...
def ObX0(j: Nat, k: Nat) -> Real: ...
def Obat(j: Nat) -> Nat: ...
def Obvc(v: Nat) -> Real: ...
def Obpc(j: Nat) -> Real: ...
def Obee(j: Nat) -> Real: ...
def ObCd(k: Nat, b: Nat) -> Real: ...
def ObL(j: Nat, k: Nat) -> Real: ...
def ObPh(k: Nat, a: Nat) -> Real: ...
def ObL2(k: Nat, l: Nat) -> Real: ...
def Oblo(s: Nat, i: Nat, k: Nat) -> Real: ...
def Obhi(s: Nat, i: Nat, k: Nat) -> Real: ...
def Obch(s: Nat, i: Nat) -> Nat: ...
def Obax(s: Nat, i: Nat) -> Nat: ...
ObN = Obdim(0)
ObnV = Obdim(1)
Obn3 = ObN + 5 * PP
Obn = Obn3 + ObnV + Obdim(2)
Obn2 = Obn3 + ObN
Obm = Obdim(3)
ObK = Obm + (5 * MM + Obdim(4))
Obkap = Obpar(0)
Obdel = Obpar(1)
Obeta = Obpar(2)

@table(Obn, 3)
def ObX(j: Nat, k: Nat) -> Real:
    return nX(Obat(j), k) if Obat(j) < 11 else ObX0(j, k)

@table(Obn)
def Oba(j: Nat) -> Real:
    return pos(Oba0(j))

assert 0 < Obdel and Obeta < 1 and all(0 <= Obpc(j) and 0 < Obee(j) and Obpc(j) * Obee(j) <= vol(Oba(j)) for j in range(Obn))
assert all(0.9 < Oba0(ObN + (A * PP + p)) and Oba0(ObN + (A * PP + p)) == pa0(A, p) and all(ObX(ObN + (A * PP + p), k) == pX(A, p, k) for k in range(3)) for A in range(5) for p in range(PP))

@table(2, Obn)
def Obc(s: Nat, j: Nat) -> Real:
    return Obpc(j) + sum(Obvc(v) if Obn3 + v == j else 0 for v in range(ObnV)) if s == 0 else -(Obpc(j) / Oba(j))

def Obtb(s: Nat) -> Real:
    return -Obkap if s == 0 else -Obeta

def Obge(s: Nat, G: Nat, t: Nat) -> Nat: ...
def Obgl(s: Nat, G: Nat) -> Nat: ...
def Obgn(s: Nat, G: Nat) -> Nat: ...
def Obgr(s: Nat, i: Nat) -> Nat: ...
def ObleafG(s: Nat, G: Nat, i: Nat) -> Real:
    @table(Obn)
    def c(j: Nat) -> Real:
        return Obc(s, j) * (1 - real(sum(1 if Obge(s, G, e) == j else 0 for e in range(Obgl(s, G)))))
    @table(3)
    def m(k: Nat) -> Real:
        return (Oblo(s, i, k) + Obhi(s, i, k)) / 2
    def h(k: Nat) -> Real:
        return (Obhi(s, i, k) - Oblo(s, i, k)) / 2
    R = sqrt(h(0) ** 2 + h(1) ** 2 + h(2) ** 2)
    @table(Obn)
    def D(j: Nat) -> Real:
        return 0 if c(j) == 0 else dd(m(0), m(1), m(2), ObX(j, 0), ObX(j, 1), ObX(j, 2))
    @table(Obn)
    def t(j: Nat) -> Real:
        return 0 if c(j) == 0 else cS(c(j), Oba(j), D(j), R)
    return sum(0 if c(j) == 0 else cA(c(j), Oba(j), D(j), R) for j in range(Obn)) - sum(h(k) * abs(sum(0 if t(j) == 0 else t(j) * (m(k) - ObX(j, k)) for j in range(Obn))) for k in range(3))

def Obleaf(s: Nat, G: Nat, i: Nat) -> Real:
    @table(3)
    def m(k: Nat) -> Real:
        return (Oblo(s, i, k) + Obhi(s, i, k)) / 2
    def h(k: Nat) -> Real:
        return (Obhi(s, i, k) - Oblo(s, i, k)) / 2
    R = sqrt(h(0) ** 2 + h(1) ** 2 + h(2) ** 2)
    @table(Obgl(s, G))
    def D(j: Nat) -> Real:
        return 0 if Obc(s, Obge(s, G, j)) == 0 else dd(m(0), m(1), m(2), ObX(Obge(s, G, j), 0), ObX(Obge(s, G, j), 1), ObX(Obge(s, G, j), 2))
    @table(Obgl(s, G))
    def t(j: Nat) -> Real:
        return 0 if Obc(s, Obge(s, G, j)) == 0 else cS(Obc(s, Obge(s, G, j)), Oba(Obge(s, G, j)), D(j), R)
    return sum(0 if Obc(s, Obge(s, G, j)) == 0 else cA(Obc(s, Obge(s, G, j)), Oba(Obge(s, G, j)), D(j), R) for j in range(Obgl(s, G))) - sum(h(k) * abs(sum(0 if t(j) == 0 else t(j) * (m(k) - ObX(Obge(s, G, j), k)) for j in range(Obgl(s, G)))) for k in range(3))

@table(2, Obdim(7))
def Obgf(s: Nat, G: Nat) -> Real:
    return ObleafG(s, G, Obgn(s, G))

assert all((Obch(s, i) == 0 and (all(Obge(s, Obgr(s, i), t) < Obn for t in range(Obgl(s, Obgr(s, i)))) and all(Oblo(s, Obgn(s, Obgr(s, i)), k) <= Oblo(s, i, k) and Obhi(s, i, k) <= Obhi(s, Obgn(s, Obgr(s, i)), k) for k in range(3)) and Obtb(s) <= Obgf(s, Obgr(s, i)) + Obleaf(s, Obgr(s, i), i))) or (i < Obch(s, i) and Obch(s, i) + 1 < Obdim(5 + s) and Obax(s, i) < 3 and Oblo(s, Obch(s, i) + 1, Obax(s, i)) <= Obhi(s, Obch(s, i), Obax(s, i)) and all(Oblo(s, Obch(s, i), k) <= Oblo(s, i, k) and Obhi(s, i, k) <= Obhi(s, Obch(s, i) + 1, k) and (k == Obax(s, i) or Obhi(s, i, k) <= Obhi(s, Obch(s, i), k) and Oblo(s, Obch(s, i) + 1, k) <= Oblo(s, i, k)) for k in range(3))) for s in range(2) for i in range(Obdim(5 + s)))
assert all(0 < Obdim(5 + s) and all(Oblo(s, 0, k) <= -128 and 128 <= Obhi(s, 0, k) for k in range(3)) and Obtb(s) <= sum(cFar(Obc(s, j), Oba(j), 128 - sqrt(ObX(j, 0) ** 2 + ObX(j, 1) ** 2 + ObX(j, 2) ** 2)) for j in range(Obn)) for s in range(2))

def ObD(p: Nat, q: Nat) -> Real:
    return dd(ObX(p, 0), ObX(p, 1), ObX(p, 2), ObX(q, 0), ObX(q, 1), ObX(q, 2))

@table(Obn, Obn)
def ObG(i: Nat, j: Nat) -> Real:
    return 1 / (4 * pi * ((1 - Obeta) / 2)) * cou(Oba(i), Oba(j), ObD(i, j))

@table(Obn, Obm)
def ObGC(i: Nat, k: Nat) -> Real:
    return sum(ObCd(k, p) * ObG(i, p) for p in range(ObN))

def ObH(i: Nat, j: Nat) -> Real:
    return ObG(i, j) - sum(0 if ObL(j, k) == 0 else ObL(j, k) * ObGC(i, k) for k in range(Obm))

@table(Obn, ObN)
def ObHt(j: Nat, p: Nat) -> Real:
    return ObH(p, j)

@table(Obn, Obm)
def ObCH(j: Nat, k: Nat) -> Real:
    return ObL(j, k) - sum(ObCd(k, p) * ObHt(j, p) for p in range(ObN))

assert psd(Obn, lambda i, j: (Obee(i) if i == j else 0) - (ObH(i, j) + sum(0 if ObL(i, k) == 0 else ObL(i, k) * ObCH(j, k) for k in range(Obm))))

@table(Obn3 + ObnV, Obn3 + ObnV)
def Obk(i: Nat, j: Nat) -> Real:
    return ek(Oba(i), Oba(j), ObD(i, j))

@table(Obn3 + ObnV, Obn3 + ObnV)
def Obp(i: Nat, j: Nat) -> Real:
    return Oba(i) + Oba(j)

@table(Obn3 + ObnV, Obn3 + ObnV, 3)
def ObM(i: Nat, j: Nat, k: Nat) -> Real:
    return mid(Oba(i), Oba(j), ObX(i, k), ObX(j, k))

def ObD3(i: Nat, j: Nat, l: Nat) -> Real:
    return dd(ObX(i, 0), ObX(i, 1), ObX(i, 2), ObM(j, l, 0), ObM(j, l, 1), ObM(j, l, 2))

@table(ObN, Obn3)
def Obhg(j: Nat, i: Nat) -> Real:
    return kin(Oba(j), Oba(i), ObD(j, i)) + sum(Obvc(v) * (Obk(Obn3 + v, j) * ov(Oba(i), Obp(Obn3 + v, j), ObD3(i, Obn3 + v, j))) for v in range(ObnV))

def Obtv(i: Nat, j: Nat) -> Real:
    return sum(Obvc(v) * (Obk(Obn3 + v, j) * kin(Oba(i), Obp(Obn3 + v, j), ObD3(i, Obn3 + v, j))) for v in range(ObnV))

@table(ObnV, ObnV)
def Obwc(v: Nat, w: Nat) -> Real:
    return tw(v, w) * (Obvc(v) * Obvc(w) * Obk(Obn3 + v, Obn3 + w))

Obcut = real(33.0001)
Obsm = exp(-Obcut)

def Obo4(i: Nat, j: Nat, v: Nat, w: Nat) -> Real:
    s = Obp(i, j) + Obp(v, w)
    x = Obp(i, j) * Obp(v, w) / s * dd(ObM(i, j, 0), ObM(i, j, 1), ObM(i, j, 2), ObM(v, w, 0), ObM(v, w, 1), ObM(v, w, 2))
    return 0 if Obcut < x else exp(-x) / (s * sqrt(s))

Oberr = pi * sqrt(pi) * sum(abs(tw(v, w) * (Obvc(v) * Obvc(w))) * (Obsm / (Obp(Obn3 + v, Obn3 + w) * sqrt(Obp(Obn3 + v, Obn3 + w)))) for v in range(ObnV) for w in range(v + 1))

@table(ObN, ObN)
def Obhh(i: Nat, j: Nat) -> Real:
    return 0 if i < j else kin2(Oba(i), Oba(j), ObD(i, j)) + Obtv(i, j) + Obtv(j, i) + pi * sqrt(pi) * (0 if Obk(i, j) < Obsm else Obk(i, j) * sum(0 if Obk(Obn3 + v, Obn3 + w) < Obsm else Obwc(v, w) * Obo4(i, j, Obn3 + v, Obn3 + w) for v in range(ObnV) for w in range(v + 1)))

@table(Obn2, Obn2)
def ObS(i: Nat, j: Nat) -> Real:
    return (ov(Oba(i), Oba(j), ObD(i, j)) if j < Obn3 else Obhg(j - Obn3, i)) if i < Obn3 else Obhg(i - Obn3, j) if j < Obn3 else (Obhh(j - Obn3, i - Obn3) if i < j else Obhh(i - Obn3, j - Obn3)) + dl(i, j) * (ObN * Oberr)

@table(ObK, Obn2)
def ObC(k: Nat, b: Nat) -> Real:
    return (ObCd(k, b) if b < ObN else 0) if k < Obm else sum(pC((k - Obm) // MM, (k - Obm) % MM, p) if ObN + ((k - Obm) // MM * PP + p) == b else 0 for p in range(PP)) if k - Obm < 5 * MM else ObCd(k, b)

@table(ObN, Obm)
def ObO(a: Nat, k: Nat) -> Real:
    return sum(ObC(k, b) * ObS(b, a) for b in range(Obn2))

@table(ObN, Obn2)
def ObT(a: Nat, b: Nat) -> Real:
    return dl(Obn3 + a, b) + Obkap * dl(a, b) + sum(ObO(a, k) * ObC(k, b) for k in range(Obm))

@table(ObN, ObN)
def ObA(a: Nat, c: Nat) -> Real:
    return sum(ObT(a, b) * ObS(b, c) for b in range(Obn2))

@table(ObK, Obn2)
def ObR(k: Nat, b: Nat) -> Real:
    return ObC(k, b) - sum(ObPh(k, a) * ObT(a, b) for a in range(ObN))

@table(Obn2, Obn2)
def ObSd(i: Nat, j: Nat) -> Real:
    return 1 / Obdel * ObS(i, j)

@table(ObK, Obn2)
def ObRS(l: Nat, i: Nat) -> Real:
    return sum(ObR(l, j) * ObSd(i, j) for j in range(Obn2))

@table(ObK, ObN)
def ObPA(l: Nat, i: Nat) -> Real:
    return sum(ObPh(l, j) * ObA(i, j) for j in range(ObN))

@table(ObK, ObK)
def ObG2(k: Nat, l: Nat) -> Real:
    return sum(ObPh(k, i) * ObPA(l, i) for i in range(ObN)) + sum(ObR(k, i) * ObRS(l, i) for i in range(Obn2))

@table(ObK, ObK)
def ObLG(l: Nat, i: Nat) -> Real:
    return sum(ObL2(l, j) * ObG2(i, j) for j in range(ObK))

def ObQ(k: Nat, l: Nat) -> Real:
    return 2 * ObL2(k, l) - sum(ObL2(k, i) * ObLG(l, i) for i in range(ObK)) - ((real(1) if k < Obm else real(0)) if k == l else 0)

def LbYQ(A: Nat, p: Nat, q: Nat, r: Nat, s: Nat) -> Real: ...
def LbYC(A: Nat, p: Nat, q: Nat, r: Nat, s: Nat) -> Real: ...
def LbYX(A: Nat, p: Nat, q: Nat, r: Nat, s: Nat) -> Real: ...
def Lbv(A: Nat, p: Nat, q: Nat) -> Real: ...
def Lbq(A: Nat, j: Nat) -> Real: ...
def Lbw0(A: Nat, j: Nat) -> Real: ...
def Lbeps(A: Nat) -> Real: ...
def LbB(A: Nat) -> Real: ...
def Lbat(v: Nat) -> Nat: ...
def Lbmesh(i: Nat) -> Real: ...

def LbDm(A: Nat, a: Nat, b: Nat, c: Nat, d: Nat) -> Real:
    return pB(A, a * MM + b, c * MM + d) / 2 - LbYQ(A, a, b, c, d) - LbYC(A, a, c, d, b) + LbYX(A, a, c, d, b) + 2 * LbYX(A, a, d, c, b)

assert all(psd(MM * MM, lambda i, j: LbYQ(A, i // MM, i % MM, j // MM, j % MM)) and psd(MM * MM, lambda i, j: LbYC(A, i // MM, i % MM, j // MM, j % MM)) and psd(MM * MM, lambda i, j: LbYX(A, i // MM, i % MM, j // MM, j % MM)) and psd(MM * MM, lambda i, j: LbDm(A, i // MM, i % MM, j // MM, j % MM) + LbDm(A, i % MM, i // MM, j % MM, j // MM)) for A in range(5))

@table(5, MM, MM)
def LbXm(A: Nat, p: Nat, q: Nat) -> Real:
    return sum(dl(r, s) * (2 * LbYQ(A, p, r, q, s) + 2 * LbYQ(A, r, p, s, q) - LbYQ(A, p, r, s, q) - LbYQ(A, r, p, q, s) - LbYC(A, p, r, q, s) - 3 * LbYX(A, p, r, q, s)) + Lbv(A, r, s) * (LbYC(A, p, q, r, s) + LbYC(A, r, s, p, q)) for r in range(MM) for s in range(MM))

def LbCm(A: Nat) -> Real:
    return sum(LbYQ(A, p, q, r, s) * (4 * dl(p, r) * dl(q, s) - 2 * dl(p, s) * dl(q, r)) + LbYC(A, p, q, r, s) * (Lbv(A, p, q) * Lbv(A, r, s)) for p in range(MM) for q in range(MM) for r in range(MM) for s in range(MM))

Lbth = 1 - 8 * sum(Lbeps(A) for A in range(11))
Lbwe = 1 / (2 * mu ** 2)

def Lbw(A: Nat, j: Nat) -> Real:
    return pos(Lbw0(A, j))

def LbPl(A: Nat, r: Real, R: Real, k: Nat) -> Real:
    return qm_below_poles(Lbeps(A), -nZ(9.5, A), 4, r, R, k) + sum(qm_below_soft(Lbq(A, j), 1 / sqrt(Lbwe + Lbw(A, j)), 4, r, R, k) for j in range(4)) + sum(qm_below_gaussian(-(Lbth * Obvc(v)) if Lbat(v) == A else 0, Oba(Obn3 + v), 4, r, R, k) for v in range(ObnV))

assert 0 < Lbth and Lbmesh(0) == 0 and Lbmesh(700) == 0 and all(0 < Lbeps(A) for A in range(11))
assert all(LbB(A) <= LbPl(A, Lbmesh(i), Lbmesh(i + 1), 0) + sum(min(0, LbPl(A, Lbmesh(i), Lbmesh(i + 1), k + 1)) for k in range(4)) for A in range(11) for i in range(700))

def LbZ(k: Nat, l: Nat) -> Real:
    return 0 if k < Obm or l < Obm else (LbXm((k - Obm) // MM, (k - Obm) % MM, (l - Obm) % MM) if (k - Obm) // MM == (l - Obm) // MM else 0) if k - Obm < 5 * MM and l - Obm < 5 * MM else dl(k, l)

assert psd(ObK, lambda k, l: LbZ(k, l) + Lbth * ObQ(k, l))

Lbe = sum(LbB(A) for A in range(11)) - Lbth * (Obkap + Obdel)
Lbtr = sum(ObC(Obm + (5 * MM + k), i) * sum(ObC(Obm + (5 * MM + k), j) * ObS(i, j) for j in range(Obn2)) for k in range(Obdim(4)) for i in range(Obn2))
Lbref = sum(Lbq(A, i) * soft(1 / (Lbw(A, i) + Lbw(B, j)), dd(nX(A, 0), nX(A, 1), nX(A, 2), nX(B, 0), nX(B, 1), nX(B, 2))) * Lbq(B, j) for A in range(11) for i in range(4) for B in range(11) for j in range(4))
Lbc0 = enn(9.5) - 38 * (1 / sqrt(2 * pi * Lbwe)) - Lbref / 2
LbE = 38 * Lbe - 2 * Lbtr - sum(LbCm(A) for A in range(5)) + Lbc0
assert all(Lbat(v) < 11 and Lbat(v) == Obat(Obn3 + v) for v in range(ObnV))
assert show(LbE) < 0

def Hcn() -> Nat: ...
def Hca0(p: Nat) -> Real: ...
def HcX(p: Nat, k: Nat) -> Real: ...
def HcC(i: Nat, p: Nat) -> Real: ...
HcN = Hcn()

def Hca(p: Nat) -> Real:
    return pos(Hca0(p))

def HcD(p: Nat, q: Nat) -> Real:
    return dd(HcX(p, 0), HcX(p, 1), HcX(p, 2), HcX(q, 0), HcX(q, 1), HcX(q, 2))

@table(HcN, HcN)
def HcS(p: Nat, q: Nat) -> Real:
    return ov(Hca(p), Hca(q), HcD(p, q))

@table(HcN, HcN)
def HcI(p: Nat, q: Nat) -> Real:
    return 1 / (Hca(p) + Hca(q))

@table(HcN, HcN, 3)
def HcM(p: Nat, q: Nat, k: Nat) -> Real:
    return mid(Hca(p), Hca(q), HcX(p, k), HcX(q, k))

@table(19, 19)
def HcW(i: Nat, j: Nat) -> Real:
    return sum(HcC(j, p) * sum(HcS(p, q) * HcC(i, q) for q in range(HcN)) for p in range(HcN)) - sum(HcW(k, j) * HcW(k, i) / HcW(k, k) for k in range(i))

@table(19, HcN)
def HcU(i: Nat, p: Nat) -> Real:
    return (HcC(i, p) - sum(HcW(k, i) / sqrt(HcW(k, k)) * HcU(k, p) for k in range(i))) / sqrt(HcW(i, i))

@table(HcN, HcN)
def HcP(p: Nat, q: Nat) -> Real:
    return sum(HcU(i, p) * HcU(i, q) for i in range(19))

def Hch(p: Nat, q: Nat) -> Real:
    return kin(Hca(p), Hca(q), HcD(p, q)) - sum(nZ(6, A) * (HcS(p, q) * soft(Hca(p) + Hca(q), dd(HcM(p, q, 0), HcM(p, q, 1), HcM(p, q, 2), nX(A, 0), nX(A, 1), nX(A, 2)))) for A in range(11))

def Hcg(p: Nat, q: Nat, r: Nat, s: Nat) -> Real:
    return HcS(p, q) * HcS(r, s) * soft(1 / (HcI(p, q) + HcI(r, s)), dd(HcM(p, q, 0), HcM(p, q, 1), HcM(p, q, 2), HcM(r, s, 0), HcM(r, s, 1), HcM(r, s, 2)))

def Hcw(p: Nat, q: Nat, r: Nat, s: Nat) -> Real:
    return (4 * HcP(p, q) * HcP(r, s) - HcP(p, s) * HcP(q, r) - HcP(p, r) * HcP(q, s)) * Hcg(p, q, r, s)

@table(HcN, HcN)
def HcJ(p: Nat, r: Nat) -> Real:
    return 0 if p < r else sum(tw(p, q) * sum(tw(r, s) * Hcw(p, q, r, s) for s in range(r + 1)) for q in range(p + 1))

HcE = enn(6) + sum((HcP(p, q) + HcP(p, q)) * Hch(p, q) for p in range(HcN) for q in range(HcN)) + sum(tw(p, r) * HcJ(p, r) for p in range(HcN) for r in range(p + 1)) / 2
assert all(0 < HcW(i, i) for i in range(19))
assert show(HcE) < 0

def Hnn() -> Nat: ...
def Hna0(p: Nat) -> Real: ...
def HnX(p: Nat, k: Nat) -> Real: ...
def HnC(i: Nat, p: Nat) -> Real: ...
HnN = Hnn()

def Hna(p: Nat) -> Real:
    return pos(Hna0(p))

def HnD(p: Nat, q: Nat) -> Real:
    return dd(HnX(p, 0), HnX(p, 1), HnX(p, 2), HnX(q, 0), HnX(q, 1), HnX(q, 2))

@table(HnN, HnN)
def HnS(p: Nat, q: Nat) -> Real:
    return ov(Hna(p), Hna(q), HnD(p, q))

@table(HnN, HnN)
def HnI(p: Nat, q: Nat) -> Real:
    return 1 / (Hna(p) + Hna(q))

@table(HnN, HnN, 3)
def HnM(p: Nat, q: Nat, k: Nat) -> Real:
    return mid(Hna(p), Hna(q), HnX(p, k), HnX(q, k))

@table(19, 19)
def HnW(i: Nat, j: Nat) -> Real:
    return sum(HnC(j, p) * sum(HnS(p, q) * HnC(i, q) for q in range(HnN)) for p in range(HnN)) - sum(HnW(k, j) * HnW(k, i) / HnW(k, k) for k in range(i))

@table(19, HnN)
def HnU(i: Nat, p: Nat) -> Real:
    return (HnC(i, p) - sum(HnW(k, i) / sqrt(HnW(k, k)) * HnU(k, p) for k in range(i))) / sqrt(HnW(i, i))

@table(HnN, HnN)
def HnP(p: Nat, q: Nat) -> Real:
    return sum(HnU(i, p) * HnU(i, q) for i in range(19))

def Hnh(p: Nat, q: Nat) -> Real:
    return kin(Hna(p), Hna(q), HnD(p, q)) - sum(nZ(7, A) * (HnS(p, q) * soft(Hna(p) + Hna(q), dd(HnM(p, q, 0), HnM(p, q, 1), HnM(p, q, 2), nX(A, 0), nX(A, 1), nX(A, 2)))) for A in range(11))

def Hng(p: Nat, q: Nat, r: Nat, s: Nat) -> Real:
    return HnS(p, q) * HnS(r, s) * soft(1 / (HnI(p, q) + HnI(r, s)), dd(HnM(p, q, 0), HnM(p, q, 1), HnM(p, q, 2), HnM(r, s, 0), HnM(r, s, 1), HnM(r, s, 2)))

def Hnw(p: Nat, q: Nat, r: Nat, s: Nat) -> Real:
    return (4 * HnP(p, q) * HnP(r, s) - HnP(p, s) * HnP(q, r) - HnP(p, r) * HnP(q, s)) * Hng(p, q, r, s)

@table(HnN, HnN)
def HnJ(p: Nat, r: Nat) -> Real:
    return 0 if p < r else sum(tw(p, q) * sum(tw(r, s) * Hnw(p, q, r, s) for s in range(r + 1)) for q in range(p + 1))

HnE = enn(7) + sum((HnP(p, q) + HnP(p, q)) * Hnh(p, q) for p in range(HnN) for q in range(HnN)) + sum(tw(p, r) * HnJ(p, r) for p in range(HnN) for r in range(p + 1)) / 2
assert all(0 < HnW(i, i) for i in range(19))
assert show(HnE) < 0

assert show((LbE - HnE) / 2.5) >= -29.2085
assert show((HcE - LaE) / 2.6) < -4.6361
```

The certificate's arrays, by value or by size: pM = 27; pP = 41; pW = 141; pT = 6; pa0: 5 × 41; pX: 5 × 41 × 3; pC: 5 × 27 × 41; oc: 6; ob = [0.85, -0.029565682947165883, -0.9116293411409601, -1.1187468473096556, -27.60518753366097, -192.6850674084399]; bA = [0, 1, 1, 2, 2, 2, 3, 3, 3, 3, 4, 4, 4, 4, 4]; bB = [0, 0, 1, 0, 1, 2, 0, 1, 2, 3, 0, 1, 2, 3, 4]; pD: 5 × 729 × 729; pI: 5 × 729 × 141; pV: 5 × 729 × 141; LaYQ: 5 × 27 × 27 × 27 × 27; LaYC: 5 × 27 × 27 × 27 × 27; LaYX: 5 × 27 × 27 × 27 × 27; Lav: 5 × 27 × 27; LbYQ: 5 × 27 × 27 × 27 × 27; LbYC: 5 × 27 × 27 × 27 × 27; LbYX: 5 × 27 × 27 × 27 × 27; Lbv: 5 × 27 × 27; Oadim = [420, 145, 1430, 70, 19, 492217, 335311, 2598]; Oapar = [0.0765, 0.17400475275275656, 0.4330297221882868]; Oaa0: 2200; OaX0: 2200 × 3; Oaat: 2200; Oavc: 145; Oapc: 2200; Oaee: 2200; OaCd: 224 × 1045; OaL: 2200 × 70; OaPh: 224 × 420; OaL2: 224 × 224; Oalo: 2 × 492217 × 3; Oahi: 2 × 492217 × 3; Oach: 2 × 492217; Oaax: 2 × 492217; Laq: 11 × 4; Law0: 11 × 4; Laeps: 11; LaB: 11; Laat: 145; Lamesh: 701; Obdim = [460, 134, 1426, 118, 19, 417967, 369729, 2235]; Obpar = [0.1875, 0.4918604964682393, 0.5533285085157837]; Oba0: 2225; ObX0: 2225 × 3; Obat: 2225; Obvc: 134; Obpc: 2225; Obee: 2225; ObCd: 272 × 1125; ObL: 2225 × 118; ObPh: 272 × 460; ObL2: 272 × 272; Oblo: 2 × 417967 × 3; Obhi: 2 × 417967 × 3; Obch: 2 × 417967; Obax: 2 × 417967; Lbq: 11 × 4; Lbw0: 11 × 4; Lbeps: 11; LbB: 11; Lbat: 134; Lbmesh: 701; Oagr: 2 × 492217; Oagn: 2 × 2598; Oagl: 2 × 2598; Oage: 2 × 2598 × 1600; Obgr: 2 × 417967; Obgn: 2 × 2235; Obgl: 2 × 2235; Obge: 2 × 2235 × 1600; Hcn = 135; Hca0: 135; HcX: 135 × 3; HcC: 19 × 135; Hnn = 135; Hna0: 135; ….

The calls to `show` printed:

```text
[-213.8800446473429256032233 +/- 2.39e-23]
[-315.2657241907652645198163 +/- 4.86e-23]
[-225.9341373124847179517722 +/- 1.03e-23]
[-242.2446738294264965988399 +/- 3.47e-23]
[-29.20842014453550716839053 +/- 3.26e-24]
[-4.636189486592997057134179 +/- 2.66e-25]
```

## Proof

Comments that start with `-->` or `/->` are Lean's own output: what is new in the first goal and its hypotheses before the next tactic, apart from very long entries. In them, … is a subterm that hasn't changed since that goal or hypothesis was last shown.

```lean
-- Left out here: 1247 repetitive declarations (Config, unit, unitOf, …, gs).
section
noncomputable section
namespace W
open QM Numerics Real Finset
def tg (a : ℝ) (A x : Space) : ℝ := (3*a-2*a^2*‖x-A‖^2) * gs a A x
variable {a b : ℝ} {A B x : Space} {u : Space → ℝ}
lemma nsq (x : Space) : ‖x‖^2 = x 0^2+x 1^2+x 2^2 := by
  simp [EuclideanSpace.norm_sq_eq, Fin.sum_univ_three]
lemma dd_eq (x y z u v w : ℝ) : dd x y z u v w = ‖(!₂[x,y,z] : Space) - !₂[u,v,w]‖^2 := by
  rw [nsq]; simp [dd]; /-> ⊢ (x - u) * (x - u) + (y - v) * (y - v) + (z - w) * (z - w) = (x - u) ^ 2 + (y - v) ^ 2 + (z - w) ^ 2 -/ ring
def md (a b : ℝ) (A B : Space) : Space := !₂[mid a b (A 0) (B 0),mid a b (A 1) (B 1),mid a b (A 2) (B 2)]
lemma gs_pos : 0 < gs a A x := exp_pos _
lemma gs_trial (h : 0 < a) : Trial (gs a A) := by unfold gs; fun_prop (disch := positivity)
lemma tg_trial (h : 0 < a) : Trial (tg a A) := by have := gs_trial (A:=A) h; unfold tg; fun_prop
@[fun_prop] lemma gs_smooth {n} : ContDiff ℝ n (gs a A) := (contDiff_const.mul ((contDiff_id.sub contDiff_const).norm_sq ℝ)).exp
lemma gs_mul (h : 0 < a+b) : gs a A x * gs b B x = ek a b (‖A-B‖^2) * gs (a+b) (md a b A B) x := by
  simp only [gs, ek, ← exp_add, nsq]; congr 1; simp [md, mid]; field_simp; ring
lemma vol_eq (h : 0 < a) : vol a = √(π/a)^3 := by rw [pow_succ, sq_sqrt (by positivity)]; rfl
lemma vol_pos (h : 0 < a) : 0 < vol a := by rw [vol_eq h]; positivity
lemma gs_h : gs a A x = hermiteGauss a 0 (A-x) := by rw [hermiteGauss_zero, norm_sub_rev, gs]
lemma gs_int (h : 0 < a) : ∫ x, gs a A x = vol a := by
  simpa [← gs_h, vol_eq h, hermiteGauss_zero (p:=0)] using hermiteGauss_gaussian (l:=0) (P:=A) (C:=A) h le_rfl
lemma gg (h : 0 < a+b) : ∫ x, gs a A x * gs b B x = ov a b (‖A-B‖^2) := by
  simp only [gs_mul h, integral_const_mul, gs_int h, ov]
lemma qd0 (p x) : qm_gauss_derivative 0 p x = 1 := by rw [qm_gauss_derivative]; simp
lemma qd1 (p x) : qm_gauss_derivative 1 p x = -2*p*x := by rw [qm_gauss_derivative]; simp
lemma qd2 (p x) : qm_gauss_derivative 2 p x = 4*p^2*x^2-2*p := by rw [qm_gauss_derivative]; simp [qd0,qd1]; ring
lemma qd3 (p x) : qm_gauss_derivative 3 p x = 12*p^2*x-8*p^3*x^3 := by rw [qm_gauss_derivative]; simp [qd2,qd1]; ring
lemma qd4 (p x) : qm_gauss_derivative 4 p x = 16*p^4*x^4-48*p^3*x^2+12*p^2 := by rw [qm_gauss_derivative]; simp [qd2,qd3]; ring
lemma tg_h : tg a A x = ∑ k : Fin 3, (-1/2) * hermiteGauss a (Pi.single k 2) (A-x) := by
  rw [tg, gs, norm_sub_rev]; generalize A-x=y
  --> y : Space
  --> ⊢ (3 * a - 2 * a ^ 2 * ‖y‖ ^ 2) * rexp (-a * ‖y‖ ^ 2) = ∑ k, -1 / 2 * hermiteGauss a (Pi.single k 2) y
  simp [hermiteGauss, Fin.sum_univ_three, Fin.prod_univ_three, qd0, qd2, nsq]; ring
lemma tgg (ha : 0<a) (hb : 0<b) : ∫ x, tg a A x * gs b B x = kin a b (‖A-B‖^2) := by
  simp only [tg_h, gs_h, sum_mul, mul_assoc]
  --> ⊢ ∫ (x : Space), ∑ x_1, -1 / 2 * (hermiteGauss a (Pi.single x_1 2) (A - x) * hermiteGauss b 0 (B - x)) = kin a b (‖A - B‖ ^ 2)
  rw [integral_finsetSum _ (fun _ _ => by fun_prop (disch := assumption))]
  --> ⊢ ∑ i, ∫ (a_1 : Space), -1 / 2 * (hermiteGauss a (Pi.single i 2) (A - a_1) * hermiteGauss b 0 (B - a_1)) = kin a b (‖A - B‖ ^ 2)
  simp only [integral_const_mul, hermiteGauss_overlap ha hb.le, kin, ov, ek, vol_eq (add_pos ha hb)]
  --> ⊢ ∑ x, -1 / 2 * ((-1) ^ (0 0 + 0 1 + 0 2) * √(π / (a + b)) ^ 3 * hermiteGauss (a * b / (a + b)) (Pi.single x 2 + 0) (A - B)) = rexp (-(a * b / (a + b)) * ‖A - B‖ ^ 2) * √(π / (a + b)) ^ 3 * (a * b / (a + b) * (3 - 2 * (a * b / (a + b)) * ‖A - B‖ ^ 2))
  generalize A-B=y; generalize a*b/(a+b)=m
  --> y : Space;  m : ℝ
  --> ⊢ ∑ x, -1 / 2 * (… * hermiteGauss m (Pi.single x 2 + 0) y) = rexp (-m * ‖y‖ ^ 2) * √(π / (a + b)) ^ 3 * (m * (3 - 2 * m * ‖y‖ ^ 2))
  simp [hermiteGauss, Fin.sum_univ_three, Fin.prod_univ_three, qd0, qd2, nsq]; ring
lemma tgtg (ha : 0<a) (hb : 0<b) : ∫ x, tg a A x * tg b B x = kin2 a b (‖A-B‖^2) := by
  simp only [tg_h]
  --> ⊢ ∫ (x : Space), (∑ k, -1 / 2 * hermiteGauss a (Pi.single k 2) (A - x)) * ∑ k, -1 / 2 * hermiteGauss b (Pi.single k 2) (B - x) = kin2 a b (‖A - B‖ ^ 2)
  rw [integral_sum_mul_sum _ _ _ _ (fun _ _ _ _ => by fun_prop (disch := assumption))]
  --> ⊢ ∑ i, ∑ j, (-1 / 2 * ∫ (x : Space), hermiteGauss a (Pi.single i 2) (A - x) * hermiteGauss b (Pi.single j 2) (B - x)) * (-1 / 2) = kin2 a b (‖A - B‖ ^ 2)
  simp only [hermiteGauss_overlap ha hb.le, kin2, ov, ek, vol_eq (add_pos ha hb)]
  --> ⊢ ∑ x, ∑ x_1, -1 / 2 * ((-1) ^ (Pi.single x_1 2 0 + Pi.single x_1 2 1 + Pi.single x_1 2 2) * √(π / (a + b)) ^ 3 * hermiteGauss (a * b / (a + b)) (Pi.single x 2 + Pi.single x_1 2) (A - B)) * (-1 / 2) = rexp (-(a * b / (a + b)) * ‖A - B‖ ^ 2) * √(π / (a + b)) ^ 3 * (a * b / (a + b) * (a * b / (a + b)) * (15 - 20 * (a * b / (a + b)) * ‖A - B‖ ^ 2 + 4 * (a * b / (a + b) * ‖A - B‖ ^ 2) ^ 2))
  generalize A-B=y; generalize a*b/(a+b)=m
  --> y : Space;  m : ℝ
  --> ⊢ ∑ x, ∑ x_1, -1 / 2 * (… * hermiteGauss m (Pi.single x 2 + Pi.single x_1 2) y) * (-1 / 2) = rexp (-m * ‖y‖ ^ 2) * √(π / (a + b)) ^ 3 * (m * m * (15 - 20 * m * ‖y‖ ^ 2 + 4 * (m * ‖y‖ ^ 2) ^ 2))
  simp [hermiteGauss, Fin.sum_univ_three, Fin.prod_univ_three, qd0, qd2, qd4, nsq]; ring
lemma pd_gs (k) : pd (unit k) (gs a A) = fun x => -2*a*(x k-A k)*gs a A x := by
  have : gs a A = gto a A 0 := by ext x; simp [gs,gto]
  rw [this, pd_gto]; ext x; fin_cases k <;> simp [gto, Fin.prod_univ_three] <;> ring
lemma lap_gs : lap (gs a A) x = -2 * tg a A x := by
  have : gs a A = gto a A 0 := by ext x; /-> ⊢ gs a A x = gto a A 0 x -/ simp [gs,gto]
  rw [this, lap_gto]; simp [gto, tg, gs, Fin.sum_univ_three, Fin.prod_univ_three, nsq]; ring
lemma form_gs {V} (hV : Weight V) (h : 0<a) (hu : Trial u) :
    form₁ V (gs a A) u = ∫ x, (tg a A x + V x * gs a A x) * u x := by
  have := gs_trial (A:=A) h; have := tg_trial (A:=A) h
  --> this✝ : Trial (gs a A);  this : Trial (tg a A)
  exact green₁ [] hV ‹_› hu (by fun_prop) (fun _ _ => gs_smooth.contDiffAt) (fun x _ => by rw [lap_gs]; /-> x : Space;  x✝ : x ∉ []  ⊢ -(-2 * tg a A x) / 2 + V x * gs a A x = tg a A x + V x * gs a A x -/ ring)
lemma soft_eq (h : 0≤a) : soft a (‖x‖^2) = softCoulomb √a ‖x‖ := by
  simp only [soft]; split_ifs with c
  --> c : ‖x‖ ^ 2 < tiny  ⊢ tsp * √a * boys 0 (a * ‖x‖ ^ 2) = softCoulomb √a ‖x‖
  · rw [softCoulomb_eq_boys, sq_sqrt h, tsp]; /-> ⊢ 2 / √π * √a * boys 0 (a * ‖x‖ ^ 2) = 2 * √a / √π * boys 0 (a * ‖x‖ ^ 2) -/ ring
  --> c : ¬‖x‖ ^ 2 < tiny  ⊢ erf (√a * √(‖x‖ ^ 2)) / √(‖x‖ ^ 2) = softCoulomb √a ‖x‖
  · rw [sqrt_sq (norm_nonneg _), softCoulomb_eq_erf]; intro e; rw [e] at c; /-> c : ¬0 ^ 2 < tiny;  e : ‖x‖ = 0  ⊢ False -/ norm_num [tiny] at c
lemma hc0 : hermiteCoulomb 0 a 0 x = boys 0 (a*‖x‖^2) := by
  rw [show (0 : Fin 3 → ℕ) = ![0,0,0] by decide, hermiteCoulomb_zero, nsq]; simp
lemma gs_nuc (h : 0<a) : ∫ x, 1/‖x-B‖ * gs a A x = vol a * soft a (‖A-B‖^2) := by
  simp only [gs_h, hermiteGauss_coulomb h, hc0, soft_eq h.le, softCoulomb_eq_boys, sq_sqrt h.le, vol, sqrt_div pi_pos.le]
  --> ⊢ 2 * π / a * boys 0 (a * ‖A - B‖ ^ 2) = π / a * (√π / √a) * (2 * √a / √π * boys 0 (a * ‖A - B‖ ^ 2))
  field_simp
lemma gs_cou (ha : 0<a) (hb : 0<b) : ∫ x, ∫ y, gs a A x * gs b B y / ‖x-y‖ = cou a b (‖A-B‖^2) := by
  have h : 0 ≤ a*b/(a+b) := by positivity
  simp only [gs_h, hermiteGauss_repulsion ha hb, add_zero, hc0, cou, soft_eq h, softCoulomb_eq_boys, sq_sqrt h, vol]
  --> ⊢ 2 * π ^ 2 * √(π / (a + b)) / (a * b) * ((-1) ^ (0 0 + 0 1 + 0 2) * boys 0 (a * b / (a + b) * ‖A - B‖ ^ 2)) = π / a * √(π / a) * (π / b * √(π / b)) * (2 * √(a * b / (a + b)) / √π * boys 0 (a * b / (a + b) * ‖A - B‖ ^ 2))
  simp only [sqrt_div pi_pos.le, sqrt_div (mul_pos ha hb).le, sqrt_mul ha.le, Pi.zero_apply, add_zero, pow_zero]
  --> ⊢ 2 * π ^ 2 * (√π / √(a + b)) / (a * b) * (1 * …) = π / a * (√π / √a) * (π / b * (√π / √b)) * (2 * (√a * √b / √(a + b)) / √π * …)
  field_simp
lemma sc {n} {f g : ℕ → ℝ} (h : ∀ i<n, f i = g i) : ∑ i ∈ range n, f i = ∑ i ∈ range n, g i :=
  sum_congr rfl fun i hi => h i (mem_range.1 hi)
lemma sle {n} {f g : ℕ → ℝ} (h : ∀ i<n, f i ≤ g i) : ∑ i ∈ range n, f i ≤ ∑ i ∈ range n, g i :=
  sum_le_sum fun i hi => h i (mem_range.1 hi)
lemma tri (n) (f : ℕ → ℕ → ℝ) (h : ∀ i j, f i j = f j i) :
    ∑ i ∈ range n, ∑ j ∈ range (i+1), tw i j * f i j = ∑ i ∈ range n, ∑ j ∈ range n, f i j := by
  induction n with
  | zero => simp
  | succ n ih =>
    rw [sum_range_succ, ih]; simp only [sum_range_succ, sum_add_distrib]
    rw [sc (f := fun j => tw n j * f n j) (g := fun j => 2*f n j) (fun j hj => by simp [tw, hj.ne])]
    simp only [← mul_sum, h _ n, tw, if_true]; ring
lemma zm (c x : ℝ) : (if c = 0 then 0 else c*x) = c*x := by split_ifs <;> simp [*]
lemma isum {X} [MeasureSpace X] {n} {f : ℕ → X → ℝ} (c : ℕ → ℝ) (h : ∀ i<n, Integrable (f i)) :
    ∫ x, ∑ i ∈ range n, c i * f i x = ∑ i ∈ range n, c i * ∫ x, f i x := …  -- left out, as it's much like another proof
lemma swp (n m) (c : ℕ → ℝ) (M : ℕ → ℕ → ℝ) (y : ℕ → ℝ) :
    ∑ j ∈ range m, (∑ i ∈ range n, c i * M i j) * y j = ∑ i ∈ range n, c i * ∑ j ∈ range m, M i j * y j := by
  simp only [sum_mul, mul_sum, mul_assoc]; exact sum_comm
lemma quad_eq (n G t) : quad n G t = ∑ i ∈ range n, t i * ∑ j ∈ range n, G i j * t j := by
  simp only [quad, mul_sum, mul_assoc]
/-- `E ≥ yᵀ G⁻¹ y`. -/
def Dom (n : ℕ) (y : ℕ → ℝ) (G : ℕ → ℕ → ℝ) (E : ℝ) := ∀ t : ℕ → ℝ, 2*∑ i ∈ range n, t i*y i ≤ E + quad n G t
lemma Dom.map {n y G E} (h : Dom n y G E) (m) (C : ℕ → ℕ → ℝ) :
    Dom m (fun k => ∑ i ∈ range n, C k i*y i) (fun k l => ∑ i ∈ range n, C k i * ∑ j ∈ range n, C l j * G i j) E := by
  intro t
  --> t : ℕ → ℝ  ⊢ 2 * ∑ i ∈ range m, t i * … i ≤ E + quad m … t
  have := h fun i => ∑ k ∈ range m, t k*C k i
  --> this : 2 * ∑ i ∈ range n, (∑ k ∈ range m, t k * C k i) * y i ≤ E + quad n G fun i => ∑ k ∈ range m, t k * C k i
  rw [swp, quad_conj] at this
  --> this : 2 * ∑ i ∈ range m, t i * ∑ j ∈ range n, C i j * y j ≤ E + ∑ a ∈ range m, ∑ b ∈ range m, (t a * ∑ i ∈ range n, ∑ j ∈ range n, C a i * G i j * C b j) * t b
  refine this.trans_eq (congrArg _ (sc fun k _ => sc fun l _ => ?_))
  --> k : ℕ;  x✝¹ : k < m;  l : ℕ;  x✝ : l < m
  --> ⊢ (t k * ∑ i ∈ range n, ∑ j ∈ range n, C k i * G i j * C l j) * t l = t k * … k l * t l
  congr 2; refine sc fun i _ => ?_
  --> i : ℕ;  x✝ : i < n  ⊢ ∑ j ∈ range n, C k i * G i j * C l j = C k i * ∑ j ∈ range n, C l j * G i j
  rw [mul_sum]; /-> ⊢ ∑ j ∈ range n, C k i * G i j * C l j = ∑ i_1 ∈ range n, C k i * (C l i_1 * G i i_1) -/ exact sc fun _ _ => by ring
lemma Dom.congr {n y G E z H} (h : Dom n y G E) (a : ∀ i<n, y i = z i) (b : ∀ i<n, ∀ j<n, G i j = H i j) : Dom n z H E := by
  intro t; rw [← quad_congr b, ← sc (f := fun i => t i*y i) fun i hi => by rw [a i hi]]; /-> t : ℕ → ℝ  ⊢ 2 * ∑ i ∈ range n, t i * y i ≤ E + quad n G t -/ exact h t
lemma Dom.add {n y G E z H F} (h : Dom n y G E) (k : Dom n z H F) : Dom n (fun i => y i+z i) (fun i j => G i j+H i j) (E+F) := by
  intro t; have := h t; have := k t; simp only [quad_add, mul_add, sum_add_distrib]; /-> t : ℕ → ℝ;  this✝ : 2 * ∑ i ∈ range n, t i * y i ≤ E + quad n G t;  this : 2 * ∑ i ∈ range n, t i * z i ≤ F + quad n H t  ⊢ 2 * ∑ x ∈ range n, t x * y x + 2 * ∑ x ∈ range n, t x * z x ≤ E + F + (quad n G t + quad n H t) -/ linarith
lemma dom_le {n y G E} (h : Dom n y G E) (L : ℕ → ℕ → ℝ) :
    quad n (fun k l => 2*L k l - ∑ i ∈ range n, L k i * ∑ j ∈ range n, L l j * G i j) y ≤ E := by
  have := h.map n L y
  --> this : 2 * ∑ i ∈ range n, y i * (fun k => ∑ i ∈ range n, L k i * y i) i ≤ E + quad n (fun k l => ∑ i ∈ range n, L k i * ∑ j ∈ range n, L l j * G i j) y
  rw [quad_sub, quad_mul, quad_eq]; /-> ⊢ 2 * ∑ i ∈ range n, y i * ∑ j ∈ range n, L i j * y j - quad n (fun k l => …) y ≤ E -/ linarith
def lc (n : ℕ) (c : ℕ → ℝ) (f : ℕ → Space → ℝ) (x : Space) : ℝ := ∑ i ∈ range n, c i * f i x
def ip (f g : Space → ℝ) : ℝ := ∫ x, f x * g x
lemma ip_comm (f g) : ip f g = ip g f := by simp only [ip, mul_comm]
lemma lc_trial {n c f} (h : ∀ i, Trial (f i)) : Trial (lc n c f) := by unfold lc; fun_prop
lemma ip_lc {n c f} (h : ∀ i, Trial (f i)) (hu : Trial u) : ip (lc n c f) u = ∑ i ∈ range n, c i * ip (f i) u := by
  simp only [ip, lc, sum_mul, mul_assoc]; /-> ⊢ ∫ (x : Space), ∑ x_1 ∈ range n, c x_1 * (f x_1 x * u x) = ∑ i ∈ range n, c i * ∫ (x : Space), f i x * u x -/ exact isum _ fun i _ => by fun_prop
lemma ip_lc2 {n c d f} (h : ∀ i, Trial (f i)) : ip (lc n c f) (lc n d f) = ∑ i ∈ range n, c i * ∑ j ∈ range n, d j * ip (f i) (f j) := by
  rw [ip_lc h (lc_trial h)]; refine sc fun i _ => ?_
  --> i : ℕ;  x✝ : i < n  ⊢ c i * ip (f i) (lc n d f) = c i * ∑ j ∈ range n, d j * ip (f i) (f j)
  rw [ip_comm, ip_lc h (h i)]; /-> ⊢ c i * ∑ i_1 ∈ range n, d i_1 * ip (f i_1) (f i) = c i * ∑ j ∈ range n, d j * ip (f i) (f j) -/ simp only [ip_comm (f i)]
lemma ip_quad {n c f} (h : ∀ i, Trial (f i)) : ip (lc n c f) (lc n c f) = quad n (fun i j => ip (f i) (f j)) c := by
  rw [ip_lc2 h, quad_eq]; simp only [mul_comm]
lemma pos_pos (x) : 0 < Numerics.pos x := lt_max_of_lt_right (by norm_num [small])
def nuc (z : ℝ) := nucleiOf 11 (nZ z) nX
def RR (a : ℕ) : Space := !₂[nX a 0,nX a 1,nX a 2]
def EE (z : ℝ) := (molecule 38 19 (nuc z)).groundEnergy
lemma enn_eq (z) : nuclearRepulsion (nuc z) = enn z := nuclearRepulsion_nucleiOf
end W
end
end

-- Module Sos
section
noncomputable section
namespace W
open QM Numerics Finset SpinOrbitals
abbrev T4 := ℕ → ℕ → ℕ → ℕ → ℝ
def S4 (M : ℕ) (f : T4) : ℝ := ∑ p ∈ range M, ∑ q ∈ range M, ∑ r ∈ range M, ∑ s ∈ range M, f p q r s
def P4 (M : ℕ) (Y : T4) := psd (M*M) fun i j => Y (i/M) (i%M) (j/M) (j%M)
variable {M : ℕ}
lemma flat (f : T4) : ∑ i ∈ range (M*M), ∑ j ∈ range (M*M), f (i/M) (i%M) (j/M) (j%M) = S4 M f := by
  simp only [fun a b => sum_range_div_mod M M (f a b)]
  exact sum_range_div_mod M M fun a b => ∑ r ∈ range M, ∑ s ∈ range M, f a b r s
lemma s12 (f : T4) : S4 M f = S4 M fun p q r s => f q p r s := sum_comm
lemma s23 (f : T4) : S4 M f = S4 M fun p q r s => f p r q s := sc fun _ _ => sum_comm
lemma s34 (f : T4) : S4 M f = S4 M fun p q r s => f p q s r := sc fun _ _ => sc fun _ _ => sum_comm
lemma s4c {f g : T4} (h : ∀ p<M, ∀ q<M, ∀ r<M, ∀ s<M, f p q r s = g p q r s) : S4 M f = S4 M g :=
  sc fun p a => sc fun q b => sc fun r c => sc fun s d => h p a q b r c s d
lemma s4a (f g : T4) : S4 M f + S4 M g = S4 M fun p q r s => f p q r s+g p q r s := by simp only [S4, sum_add_distrib]
def Gr (M : ℕ) (F : T4) := ∀ Y, P4 M Y → 0 ≤ S4 M fun p q r s => Y p q r s*F p q r s
lemma gr (u : ℕ → ℕ → Fock) : Gr M fun p q r s => inner ℝ (u p q) (u r s) := fun Y h => by
  --> ⊢ 0 ≤ S4 M fun p q r s => Y p q r s * (fun p q r s => inner ℝ (u p q) (u r s)) p q r s
  rw [← flat]; /-> ⊢ 0 ≤ ∑ i ∈ range (M * M), ∑ j ∈ range (M * M), Y (i / M) (i % M) (j / M) (j % M) * … (i / M) (i % M) (j / M) (j % M) -/ exact Fock.sum_inner_nonneg h fun i => u (i/M) (i%M)
lemma Gr.add {F G} (a : Gr M F) (b : Gr M G) : Gr M fun p q r s => F p q r s+G p q r s := fun Y h => by
  --> ⊢ 0 ≤ S4 M fun p q r s => Y p q r s * (fun p q r s => F p q r s + G p q r s) p q r s
  simp only [mul_add]; rw [← s4a]; /-> ⊢ 0 ≤ (S4 M fun p q r s => Y p q r s * F p q r s) + S4 M fun p q r s => Y p q r s * G p q r s -/ exact add_nonneg (a Y h) (b Y h)
lemma Gr.eq {F G} (a : Gr M F) (b : ∀ p q r s, F p q r s = G p q r s) : Gr M G := by simpa only [Gr, b] using a
def sp (p s : ℕ) := 2*p+s
lemma dsp (p q : ℕ) : δ (sp p 0) (sp q 0) = dl p q ∧ δ (sp p 1) (sp q 1) = dl p q ∧ δ (sp p 0) (sp q 1) = 0 ∧ δ (sp p 1) (sp q 0) = 0 := by
  simp [δ, sp, dl]; omega
section
variable {σ ct : ℕ → ℕ} (m : SpinOrbitals σ ct)
def g1 (p q : ℕ) := m.γ (sp p 0) (sp q 0) + m.γ (sp p 1) (sp q 1)
def g2 (p q r s : ℕ) := m.Γ (sp p 0) (sp q 0) (sp r 0) (sp s 0) + m.Γ (sp p 0) (sp q 1) (sp r 0) (sp s 1) + m.Γ (sp p 1) (sp q 0) (sp r 1) (sp s 0) + m.Γ (sp p 1) (sp q 1) (sp r 1) (sp s 1)
lemma grD : Gr M (g2 m) :=
  have h (a b) := gr (M:=M) fun p q => m.a (sp q b) (m.a (sp p a) m.Ψ)
  (((h 0 0).add (h 0 1)).add (h 1 0)).add (h 1 1)
lemma grQ : Gr M fun p q r s => g2 m p q r s + (4*dl p r*dl q s-2*dl p s*dl q r) + dl q s*(-2*g1 m p r) + dl p r*(-2*g1 m q s) + dl q r*g1 m p s + dl p s*g1 m q r := by
  have h (a b) := gr (M:=M) fun p q => m.c (sp p a) (m.c (sp q b) m.Ψ)
  --> h : ∀ (a b : ℕ), Gr M fun p q r s => inner ℝ ((m.c (sp p a)) ((m.c (sp q b)) m.Ψ)) ((m.c (sp r a)) ((m.c (sp s b)) m.Ψ))
  refine ((((h 0 0).add (h 0 1)).add (h 1 0)).add (h 1 1)).eq fun p q r s => ?_
  --> p q r s : ℕ
  --> ⊢ inner ℝ ((m.c (sp p 0)) ((m.c (sp q 0)) m.Ψ)) ((m.c (sp r 0)) ((m.c (sp s 0)) m.Ψ)) + inner ℝ ((m.c (sp p 0)) ((m.c (sp q 1)) m.Ψ)) ((m.c (sp r 0)) ((m.c (sp s 1)) m.Ψ)) + inner ℝ ((m.c (sp p 1)) ((m.c (sp q 0)) m.Ψ)) ((m.c (sp r 1)) ((m.c (sp s 0)) m.Ψ)) + inner ℝ ((m.c (sp p 1)) ((m.c (sp q 1)) m.Ψ)) ((m.c (sp r 1)) ((m.c (sp s 1)) m.Ψ)) = …
  simp only [m.Q, dsp, g1, g2, m.Γ_comm (sp r _) (sp s _), m.γ_comm (sp s _) (sp _ _), m.γ_comm (sp r _) (sp _ _)]; ring
def ex (p q a b : ℕ) := m.c (sp q b) (m.a (sp p a) m.Ψ)
lemma grC (v : ℕ → ℕ → ℝ) : Gr M fun p q r s => g2 m p s q r + dl q s*g1 m p r + v p q*v r s + -v r s*g1 m p q + -v p q*g1 m r s := by
  refine (gr fun p q => ex m p q 0 0+ex m p q 1 1-v p q • m.Ψ).eq fun p q r s => ?_
  --> p q r s : ℕ
  --> ⊢ inner ℝ (ex m p q 0 0 + ex m p q 1 1 - v p q • m.Ψ) (ex m r s 0 0 + ex m r s 1 1 - v r s • m.Ψ) = …
  have a (p q a b) : inner ℝ (ex m p q a b) m.Ψ = m.γ (sp p a) (sp q b) := m.adjoint ..
  have b (p q c b) : inner ℝ m.Ψ (ex m p q c b) = m.γ (sp p c) (sp q b) := by rw [real_inner_comm, a]
  simp only [inner_add_left, inner_add_right, inner_sub_left, inner_sub_right, real_inner_smul_left, real_inner_smul_right, a, b, m.normal]
  --> ⊢ inner ℝ (ex m p q 0 0) (ex m r s 0 0) + inner ℝ (ex m p q 1 1) (ex m r s 0 0) - v p q * m.γ (sp r 0) (sp s 0) + (inner ℝ (ex m p q 0 0) (ex m r s 1 1) + inner ℝ (ex m p q 1 1) (ex m r s 1 1) - v p q * m.γ (sp r 1) (sp s 1)) - (v r s * m.γ (sp p 0) (sp q 0) + v r s * m.γ (sp p 1) (sp q 1) - v r s * (v p q * 1)) = …
  simp only [ex, m.G, dsp, g1, g2, m.Γ_swap_right _ _ (sp r _) (sp q _)]; ring
lemma grX : Gr M fun p q r s => -g2 m p s q r + -2*g2 m p s r q + dl q s*(3*g1 m p r) := by
  have h := (gr (M:=M) fun p q => ex m p q 0 1).add (gr fun p q => ex m p q 1 0)
  --> h : Gr M fun p q r s => inner ℝ (ex m p q 0 1) (ex m r s 0 1) + inner ℝ (ex m p q 1 0) (ex m r s 1 0)
  refine ((h.add h).add (gr fun p q => ex m p q 0 0-ex m p q 1 1)).eq fun p q r s => ?_
  --> p q r s : ℕ
  --> ⊢ inner ℝ (ex m p q 0 1) (ex m r s 0 1) + inner ℝ (ex m p q 1 0) (ex m r s 1 0) + (inner ℝ (ex m p q 0 1) (ex m r s 0 1) + inner ℝ (ex m p q 1 0) (ex m r s 1 0)) + inner ℝ (ex m p q 0 0 - ex m p q 1 1) (ex m r s 0 0 - ex m r s 1 1) = …
  simp only [inner_sub_left, inner_sub_right]
  --> ⊢ … + (inner ℝ (ex m p q 0 0) (ex m r s 0 0) - inner ℝ (ex m p q 1 1) (ex m r s 0 0) - (inner ℝ (ex m p q 0 0) (ex m r s 1 1) - inner ℝ (ex m p q 1 1) (ex m r s 1 1))) = …
  simp only [ex, m.G, dsp, g1, g2, m.Γ_swap_right _ _ (sp r _) (sp q _)]; ring
lemma g2s (p q r s) : g2 m q p s r = g2 m p q r s := by
  simp only [g2, m.Γ_swap_right _ _ (sp s _) (sp r _), m.Γ_swap_left (sp q _) (sp p _)]; /-> ⊢ - -m.Γ (sp p 0) (sp q 0) (sp r 0) (sp s 0) + - -m.Γ (sp p 1) (sp q 0) (sp r 1) (sp s 0) + - -m.Γ (sp p 0) (sp q 1) (sp r 0) (sp s 1) + - -m.Γ (sp p 1) (sp q 1) (sp r 1) (sp s 1) = m.Γ (sp p 0) (sp q 0) (sp r 0) (sp s 0) + m.Γ (sp p 0) (sp q 1) (sp r 0) (sp s 1) + m.Γ (sp p 1) (sp q 0) (sp r 1) (sp s 0) + m.Γ (sp p 1) (sp q 1) (sp r 1) (sp s 1) -/ ring
def Dm (B Q C X : T4) : T4 := fun a b c d => B a b c d/2 - Q a b c d - C a c d b + X a c d b + 2*X a d c b
def Xm (M : ℕ) (Q C X : T4) (v : ℕ → ℕ → ℝ) (p q : ℕ) := ∑ r ∈ range M, ∑ s ∈ range M,
  (dl r s*(2*Q p r q s+2*Q r p s q-Q p r s q-Q r p q s-C p r q s-3*X p r q s) + v r s*(C p q r s+C r s p q))
def Cm (M : ℕ) (Q C : T4) (v : ℕ → ℕ → ℝ) := S4 M fun p q r s => Q p q r s*(4*dl p r*dl q s-2*dl p s*dl q r)+C p q r s*(v p q*v r s)
lemma sos {B Q C X : T4} (v) (hQ : P4 M Q) (hC : P4 M C) (hX : P4 M X) (hD : P4 M fun a b c d => Dm B Q C X a b c d+Dm B Q C X b a d c) :
    ∑ p ∈ range M, ∑ q ∈ range M, Xm M Q C X v p q*g1 m p q - Cm M Q C v ≤ S4 M (fun p q r s => B p q r s*g2 m p q r s)/2 := by
  have d := grD m _ hD; have q := grQ m _ hQ; have c := grC m v _ hC; have x := grX m _ hX
  --> d : 0 ≤ S4 M fun p q r s => (Dm B Q C X p q r s + Dm B Q C X q p s r) * g2 m p q r s
  --> q : 0 ≤ S4 M fun p q r s => Q p q r s * (fun p q r s => g2 m p q r s + (4 * dl p r * dl q s - 2 * dl p s * dl q r) + dl q s * (-2 * g1 m p r) + dl p r * (-2 * g1 m q s) + dl q r * g1 m p s + dl p s * g1 m q r) p q r s
  --> c : 0 ≤ S4 M fun p q r s => C p q r s * (fun p q r s => g2 m p s q r + dl q s * g1 m p r + v p q * v r s + -v r s * g1 m p q + -v p q * g1 m r s) p q r s
  --> x : 0 ≤ S4 M fun p q r s => X p q r s * (fun p q r s => -g2 m p s q r + -2 * g2 m p s r q + dl q s * (3 * g1 m p r)) p q r s
  simp only [add_mul, ← s4a] at d
  --> d : 0 ≤ (S4 M fun p q r s => Dm B Q C X p q r s * g2 m p q r s) + S4 M fun p q r s => Dm B Q C X q p s r * g2 m p q r s
  conv at d => rhs; arg 2; rw [s12, s34]
  --> d : 0 ≤ … + S4 M fun p q r s => Dm B Q C X p q r s * g2 m q p s r
  have e : S4 M (fun p q r s => Dm B Q C X p q r s*g2 m q p s r) = S4 M (fun p q r s => Dm B Q C X p q r s*g2 m p q r s) := s4c fun p _ q _ r _ s _ => by rw [g2s]
  rw [e] at d
  --> d : 0 ≤ … + S4 M fun p q r s => Dm B Q C X p q r s * g2 m p q r s
  replace d : 0 ≤ S4 M (fun p q r s => Dm B Q C X p q r s*g2 m p q r s) := by linarith
  simp only [mul_add, ← s4a] at q c x
  --> q : 0 ≤ (((((S4 M fun p q r s => Q p q r s * g2 m p q r s) + S4 M fun p q r s => Q p q r s * …) + S4 M fun p q r s => Q p q r s * (dl q s * (-2 * g1 m p r))) + S4 M fun p q r s => Q p q r s * (dl p r * (-2 * g1 m q s))) + S4 M fun p q r s => Q p q r s * (dl q r * g1 m p s)) + S4 M fun p q r s => Q p q r s * (dl p s * g1 m q r)
  --> c : 0 ≤ ((((S4 M fun p q r s => C p q r s * g2 m p s q r) + S4 M fun p q r s => C p q r s * (dl q s * g1 m p r)) + S4 M fun p q r s => C p q r s * (v p q * v r s)) + S4 M fun p q r s => C p q r s * (-v r s * g1 m p q)) + S4 M fun p q r s => C p q r s * (-v p q * g1 m r s)
  --> x : 0 ≤ ((S4 M fun p q r s => X p q r s * -g2 m p s q r) + S4 M fun p q r s => X p q r s * (-2 * g2 m p s r q)) + S4 M fun p q r s => X p q r s * (dl q s * (3 * g1 m p r))
  conv at q => rhs; arg 2; rw [s12, s23]
  --> q : 0 ≤ … + S4 M fun p q r s => Q r p q s * (dl r s * g1 m p q)
  conv at q => rhs; arg 1; arg 2; rw [s34, s23]
  --> q : 0 ≤ (… + S4 M fun p q r s => Q p r s q * (dl r s * g1 m p q)) + …
  conv at q => rhs; arg 1; arg 1; arg 2; rw [s12, s34, s23]
  --> q : 0 ≤ ((… + S4 M fun p q r s => Q r p s q * (dl r s * (-2 * g1 m p q))) + …) + …
  conv at q => rhs; arg 1; arg 1; arg 1; arg 2; rw [s23]
  --> q : 0 ≤ (((… + S4 M fun p q r s => Q p r q s * (dl r s * (-2 * g1 m p q))) + …) + …) + …
  conv at c => rhs; arg 2; rw [s23, s12, s34, s23]
  --> c : 0 ≤ … + S4 M fun p q r s => C r s p q * (-v r s * g1 m p q)
  conv at c => rhs; arg 1; arg 1; arg 1; arg 2; rw [s23]
  --> c : 0 ≤ (((… + S4 M fun p q r s => C p r q s * (dl r s * g1 m p q)) + …) + …) + …
  conv at c => rhs; arg 1; arg 1; arg 1; arg 1; rw [s34, s23]
  --> c : 0 ≤ ((((S4 M fun p q r s => C p r s q * g2 m p q r s) + …) + …) + …) + …
  conv at x => rhs; arg 2; rw [s23]
  --> x : 0 ≤ … + S4 M fun p q r s => X p r q s * (dl r s * (3 * g1 m p q))
  conv at x => rhs; arg 1; arg 2; rw [s34, s23, s34]
  --> x : 0 ≤ (… + S4 M fun p q r s => X p s r q * (-2 * g2 m p q r s)) + …
  conv at x => rhs; arg 1; arg 1; rw [s34, s23]
  --> x : 0 ≤ ((S4 M fun p q r s => X p r s q * -g2 m p q r s) + …) + …
  refine sub_nonneg.1 ((add_nonneg (add_nonneg d q) (add_nonneg c x)).trans_eq ?_)
  simp only [Xm, Cm, S4, sum_mul, sum_div, ← sum_add_distrib, ← sum_sub_distrib]
  refine sc fun p _ => sc fun q _ => sc fun r _ => sc fun s _ => ?_
  --> p : ℕ;  x✝³ : p < M;  q : ℕ;  x✝² : q < M;  r : ℕ;  x✝¹ : r < M;  s : ℕ;  x✝ : s < M  ⊢ (long)
  simp only [Dm]; ring
end
def r1 (ψ : Config 38 → ℝ) (f g) := spinRdm₁ 19 ψ 0 f g+spinRdm₁ 19 ψ 1 f g
def r2 (ψ : Config 38 → ℝ) (f g h k) := ∑ s ∈ range 2, ∑ t ∈ range 2, spinRdm₂ 19 ψ s t f g h k
lemma sos' {ψ} (hP : Pauli 19 ψ) (hψ : Test ψ) (hn : ∫ x, ψ x^2 = 1) {f : ℕ → Space → ℝ} (hf : ∀ p, Trial (f p))
    (hS : psd (2*M) fun p q => dl p q-dl (p%2) (q%2)*ip (f (p/2)) (f (q/2)))
    {B Q C X : T4} (v) (hQ : P4 M Q) (hC : P4 M C) (hX : P4 M X) (hD : P4 M fun a b c d => Dm B Q C X a b c d+Dm B Q C X b a d c) :
    ∑ p ∈ range M, ∑ q ∈ range M, Xm M Q C X v p q*r1 ψ (f p) (f q) - Cm M Q C v ≤ S4 M (fun p q r s => B p q r s*r2 ψ (f p) (f q) (f r) (f s))/2 := by
  obtain ⟨m,a,b⟩ := exists_spinOrbitals (n:=2*M) (fun p => p%2) (f:=fun p => f (p/2)) (by norm_num) hP hψ.rapid hn (fun p _ => (hf _).rapid) (by simpa only [δ, dl, ip] using hS)
  --> m : SpinOrbitals (fun p => p % 2) (spinCount 38 19)
  --> a : ∀ p < 2 * M, ∀ q < 2 * M, p % 2 = q % 2 → m.γ p q = spinRdm₁ 19 ψ (p % 2) (f (p / 2)) (f (q / 2))
  --> b : ∀ p < 2 * M, ∀ q < 2 * M, ∀ r < 2 * M, ∀ s < 2 * M, p % 2 = r % 2 → q % 2 = s % 2 → m.Γ p q r s = spinRdm₂ 19 ψ (p % 2) (q % 2) (f (p / 2)) (f (q / 2)) (f (r / 2)) (f (s / 2))
  have e (p) : sp p 0/2=p ∧ sp p 1/2=p ∧ sp p 0%2=0 ∧ sp p 1%2=1 := by unfold sp; /-> ⊢ (2 * p + 0) / 2 = p ∧ (2 * p + 1) / 2 = p ∧ (2 * p + 0) % 2 = 0 ∧ (2 * p + 1) % 2 = 1 -/ omega
  refine le_of_eq_of_le ?_ ((sos m v hQ hC hX hD).trans_eq ?_)
  --> ⊢ … = ∑ p ∈ range M, ∑ q ∈ range M, Xm M Q C X v p q * g1 m p q - Cm M Q C v
  · congr 1; refine sc fun p _ => sc fun q _ => ?_
    --> p : ℕ;  x✝¹ : p < M;  q : ℕ;  x✝ : q < M
    --> ⊢ Xm M Q C X v p q * r1 ψ (f p) (f q) = Xm M Q C X v p q * g1 m p q
    simp (disch := (simp only [sp]; omega)) only [g1, a, e, r1]
  --> ⊢ (S4 M fun p q r s => B p q r s * g2 m p q r s) / 2 = …
  · congr 1; refine s4c fun p _ q _ r _ s _ => ?_
    --> p : ℕ;  x✝³ : p < M;  q : ℕ;  x✝² : q < M;  r : ℕ;  x✝¹ : r < M;  s : ℕ;  x✝ : s < M
    --> ⊢ B p q r s * g2 m p q r s = B p q r s * r2 ψ (f p) (f q) (f r) (f s)
    simp (disch := (simp only [sp]; omega)) only [g2, b, e, r2, sum_range_succ, sum_range_zero]; /-> ⊢ B p q r s * (spinRdm₂ 19 ψ 0 0 (f p) (f q) (f r) (f s) + spinRdm₂ 19 ψ 0 1 (f p) (f q) (f r) (f s) + spinRdm₂ 19 ψ 1 0 (f p) (f q) (f r) (f s) + spinRdm₂ 19 ψ 1 1 (f p) (f q) (f r) (f s)) = B p q r s * (0 + (0 + spinRdm₂ 19 ψ 0 0 (f p) (f q) (f r) (f s) + spinRdm₂ 19 ψ 0 1 (f p) (f q) (f r) (f s)) + (0 + spinRdm₂ 19 ψ 1 0 (f p) (f q) (f r) (f s) + spinRdm₂ 19 ψ 1 1 (f p) (f q) (f r) (f s))) -/ ring
end W
end
end

-- Module Cell
section
noncomputable section
namespace W
open QM Numerics Real Finset
variable {a c r R : ℝ} {X x m : Space}
lemma far (ha : 0<a) (h : r ≤ ‖x-X‖) : cFar c a r ≤ c*gs a X x := by
  refine le_trans (mul_le_mul_of_nonpos_left (exp_le_exp.2 ?_) (min_le_left _ _)) (mul_le_mul_of_nonneg_right (min_le_right 0 c) gs_pos.le)
  --> ⊢ -a * ‖x - X‖ ^ 2 ≤ -a * max 0 r ^ 2
  have := pow_le_pow_left₀ (le_max_left 0 r) (max_le (norm_nonneg _) h) 2
  --> this : max 0 r ^ 2 ≤ ‖x - X‖ ^ 2
  nlinarith
lemma expb {t s : ℝ} (h : |t| ≤ s) : exp t - t ≤ exp s - s := by
  have a : exp t - t ≤ exp |t| - |t| := by
    rcases le_total 0 t with k|k
    · rw [abs_of_nonneg k]
    · have := sinh_le_self_iff.2 k; rw [sinh_eq] at this; rw [abs_of_nonpos k]; linarith
  have b := add_one_le_exp (s-|t|); have c := one_le_exp (abs_nonneg t)
  have : exp s = exp (s-|t|)*exp |t| := by rw [← exp_add]; simp
  nlinarith
lemma cell (ha : 0<a) (h : ‖x-m‖ ≤ R) : cA c a (‖m-X‖^2) R + cS c a (‖m-X‖^2) R * inner ℝ (m-X) (x-m) ≤ c*gs a X x := by
  have e : ‖x-X‖^2 = ‖m-X‖^2+2*inner ℝ (m-X) (x-m)+‖x-m‖^2 := by rw [← norm_add_sq_real]; congr 2; /-> ⊢ x - X = m - X + (x - m) -/ abel
  have hi := (abs_real_inner_le_norm (m-X) (x-m)).trans (mul_le_mul_of_nonneg_left h (norm_nonneg _))
  --> hi : |inner ℝ (m - X) (x - m)| ≤ ‖m - X‖ * R
  have h2 := pow_le_pow_left₀ (norm_nonneg _) h 2
  --> h2 : ‖x - m‖ ^ 2 ≤ R ^ 2
  have tr : ‖m-X‖-R ≤ ‖x-X‖ := by have := norm_sub_le_norm_sub_add_norm_sub m x X; rw [norm_sub_rev m x] at this; /-> this : ‖m - X‖ ≤ ‖x - m‖ + ‖x - X‖ -/ linarith
  generalize inner ℝ (m-X) (x-m) = t at *
  --> t : ℝ;  e : ‖x - X‖ ^ 2 = ‖m - X‖ ^ 2 + 2 * t + ‖x - m‖ ^ 2;  hi : |t| ≤ ‖m - X‖ * R
  --> ⊢ cA c a (‖m - X‖ ^ 2) R + cS c a (‖m - X‖ ^ 2) R * t ≤ c * gs a X x
  have eg : gs a X x = exp (-a*‖m-X‖^2)*exp (-2*a*t-a*‖x-m‖^2) := by rw [gs, e, ← exp_add]; congr 1; /-> ⊢ -a * (‖m - X‖ ^ 2 + 2 * t + ‖x - m‖ ^ 2) = -a * ‖m - X‖ ^ 2 + (-2 * a * t - a * ‖x - m‖ ^ 2) -/ ring
  unfold cA; rw [sqrt_sq (norm_nonneg _)]
  --> ⊢ (if ¬c14 < a * ‖m - X‖ ^ 2 ∧ a * R * R < 0.7 then c * rexp (-a * ‖m - X‖ ^ 2) * if 0 < c then 1 - a * R * R else rexp (2 * a * (‖m - X‖ * R)) - 2 * a * (‖m - X‖ * R) else if 0 < c then 0 else if c14 < a * (‖m - X‖ ^ 2 / 2 - R * R) then c * e14 else cFar c a (‖m - X‖ - R)) + cS c a (‖m - X‖ ^ 2) R * t ≤ c * gs a X x
  split
  --> h✝ : ¬c14 < a * ‖m - X‖ ^ 2 ∧ a * R * R < 0.7
  --> ⊢ (c * rexp (-a * ‖m - X‖ ^ 2) * …) + cS c a (‖m - X‖ ^ 2) R * t ≤ c * gs a X x
  · rename_i k
    --> k : ¬c14 < a * ‖m - X‖ ^ 2 ∧ a * R * R < 0.7
    rw [cS, if_neg k.1, if_pos k.2, eg]
    --> ⊢ … + -2 * a * c * rexp (-a * ‖m - X‖ ^ 2) * t ≤ c * (rexp (-a * ‖m - X‖ ^ 2) * rexp (-2 * a * t - a * ‖x - m‖ ^ 2))
    have p := exp_pos (-a*‖m-X‖^2)
    --> p : 0 < rexp (-a * ‖m - X‖ ^ 2)
    split_ifs with hc
    --> hc : 0 < c  ⊢ c * rexp (-a * ‖m - X‖ ^ 2) * (1 - a * R * R) + … ≤ …
    · have : 1-a*R*R-2*a*t ≤ exp (-2*a*t-a*‖x-m‖^2) := le_trans (by nlinarith) (add_one_le_exp _)
      linarith [mul_le_mul_of_nonneg_left this (mul_pos hc p).le]
    --> hc : ¬0 < c
    --> ⊢ c * rexp (-a * ‖m - X‖ ^ 2) * (rexp (2 * a * (‖m - X‖ * R)) - 2 * a * (‖m - X‖ * R)) + … ≤ …
    · have b := expb (t := -2*a*t) (s:=2*a*(‖m-X‖*R)) (by rw [abs_le] at hi ⊢; /-> hi : -(‖m - X‖ * R) ≤ t ∧ t ≤ ‖m - X‖ * R  ⊢ -(2 * a * (‖m - X‖ * R)) ≤ -2 * a * t ∧ -2 * a * t ≤ 2 * a * (‖m - X‖ * R) -/ constructor <;> nlinarith [hi.1,hi.2])
      --> b : rexp (-2 * a * t) - -2 * a * t ≤ rexp (2 * a * (‖m - X‖ * R)) - 2 * a * (‖m - X‖ * R)
      have d : exp (-2*a*t-a*‖x-m‖^2) ≤ exp (-2*a*t) := exp_le_exp.2 (sub_le_self _ (by positivity))
      linarith [mul_le_mul_of_nonpos_left (add_le_add b d) (mul_nonpos_of_nonpos_of_nonneg (not_lt.1 hc) p.le)]
  --> h✝ : ¬(¬c14 < a * ‖m - X‖ ^ 2 ∧ a * R * R < 0.7)
  --> ⊢ (if 0 < c then 0 else …) + cS c a (‖m - X‖ ^ 2) R * t ≤ c * gs a X x
  · rename_i k
    --> k : ¬(¬c14 < a * ‖m - X‖ ^ 2 ∧ a * R * R < 0.7)
    rw [show cS c a (‖m-X‖^2) R = 0 by unfold cS; split_ifs <;> tauto, zero_mul, add_zero]
    --> ⊢ … ≤ c * gs a X x
    split_ifs with hc f
    --> hc : 0 < c  ⊢ 0 ≤ c * gs a X x
    · exact (mul_pos hc gs_pos).le
    --> hc : ¬0 < c;  f : c14 < a * (‖m - X‖ ^ 2 / 2 - R * R)  ⊢ c * e14 ≤ c * gs a X x
    · refine mul_le_mul_of_nonpos_left (exp_le_exp.2 ?_) (not_lt.1 hc)
      --> ⊢ -a * ‖x - X‖ ^ 2 ≤ -c14
      have := pow_le_pow_left₀ (norm_nonneg _) (sub_le_iff_le_add.1 tr) 2
      --> this : ‖m - X‖ ^ 2 ≤ (‖x - X‖ + R) ^ 2
      have : ‖m-X‖^2/2-R*R ≤ ‖x-X‖^2 := by linarith [sq_nonneg (‖x-X‖-R)]
      linarith [mul_le_mul_of_nonneg_left this ha.le]
    --> hc : ¬0 < c;  f : ¬c14 < a * (‖m - X‖ ^ 2 / 2 - R * R)  ⊢ cFar c a (‖m - X‖ - R) ≤ c * gs a X x
    · exact far ha tr
def pt (X : ℕ → ℝ) : Space := !₂[X 0,X 1,X 2]
def leaf (n : ℕ) (c a : ℕ → ℝ) (X : ℕ → ℕ → ℝ) (lo hi : ℕ → ℝ) : ℝ :=
  let m k := (lo k+hi k)/2
  let h k := (hi k-lo k)/2
  let R := √(h 0^2+h 1^2+h 2^2)
  let D j := if c j = 0 then 0 else dd (m 0) (m 1) (m 2) (X j 0) (X j 1) (X j 2)
  let s j := if c j = 0 then 0 else cS (c j) (a j) (D j) R
  (∑ j ∈ range n, if c j = 0 then 0 else cA (c j) (a j) (D j) R) - ∑ k ∈ range 3, h k * |∑ j ∈ range n, if s j = 0 then 0 else s j*(m k-X j k)|
variable {n : ℕ} {c a : ℕ → ℝ} {X : ℕ → ℕ → ℝ}
def Ins (lo hi : ℕ → ℝ) (x : Space) := ∀ k : Fin 3, lo k ≤ x k ∧ x k ≤ hi k
lemma leaf_le {lo hi} (ha : ∀ j, 0<a j) (hx : Ins lo hi x) : leaf n c a X lo hi ≤ lc n c (fun j => gs (a j) (pt (X j))) x := by
  unfold leaf; extract_lets m h R D s
  --> m h : ℕ → ℝ;  R : ℝ;  D s : ℕ → ℝ
  --> ⊢ (∑ j ∈ range n, if c j = 0 then 0 else cA (c j) (a j) (D j) R) - ∑ k ∈ range 3, h k * |∑ j ∈ range n, if s j = 0 then 0 else s j * (m k - X j k)| ≤ …
  have b (k : Fin 3) : |x k-m k| ≤ h k := by have := hx k; simp only [m,h,abs_le]; /-> this : lo ↑k ≤ x.ofLp k ∧ x.ofLp k ≤ hi ↑k  ⊢ -((hi ↑k - lo ↑k) / 2) ≤ x.ofLp k - (lo ↑k + hi ↑k) / 2 ∧ x.ofLp k - (lo ↑k + hi ↑k) / 2 ≤ (hi ↑k - lo ↑k) / 2 -/ constructor <;> linarith
  have hR : ‖x-pt m‖ ≤ R := by
    have q (k) := sq_le_sq' (abs_le.1 (b k)).1 (abs_le.1 (b k)).2
    --> q : ∀ (k : Fin 3), (x.ofLp k - m ↑k) ^ 2 ≤ h ↑k ^ 2
    apply le_sqrt_of_sq_le; rw [nsq]; /-> ⊢ (x - pt m).ofLp 0 ^ 2 + (x - pt m).ofLp 1 ^ 2 + (x - pt m).ofLp 2 ^ 2 ≤ h 0 ^ 2 + h 1 ^ 2 + h 2 ^ 2 -/ exact add_le_add (add_le_add (q 0) (q 1)) (q 2)
  have t (j) : (if c j = 0 then 0 else cA (c j) (a j) (D j) R) + ∑ k : Fin 3, (x k-m k)*(s j*(m k-X j k)) ≤ c j*gs (a j) (pt (X j)) x := by
    by_cases z : c j = 0
    --> z : c j = 0
    · simp [s,z]
    --> z : ¬c j = 0
    refine le_of_eq_of_le ?_ (cell (ha j) hR)
    --> ⊢ … = cA (c j) (a j) (‖pt m - pt (X j)‖ ^ 2) R + cS (c j) (a j) (‖pt m - pt (X j)‖ ^ 2) R * inner ℝ (pt m - pt (X j)) (x - pt m)
    simp only [s, D, if_neg z, dd_eq, pt]; simp [PiLp.inner_apply, Fin.sum_univ_three]; ring
  refine le_trans ?_ (sle fun j _ => t j)
  --> ⊢ … ≤ ∑ i ∈ range n, ((if c i = 0 then 0 else cA (c i) (a i) (D i) R) + ∑ k, (x.ofLp k - m ↑k) * (s i * (m ↑k - X i ↑k)))
  rw [sum_add_distrib, sum_comm, sum_range (n:=3), sub_eq_add_neg, ← sum_neg_distrib]
  --> ⊢ … + ∑ x, -(h ↑x * |∑ j ∈ range n, if s j = 0 then 0 else s j * (m ↑x - X j ↑x)|) ≤ (∑ x ∈ range n, if c x = 0 then 0 else cA (c x) (a x) (D x) R) + ∑ y, ∑ x_1 ∈ range n, (x.ofLp y - m ↑y) * (s x_1 * (m ↑y - X x_1 ↑y))
  refine add_le_add le_rfl (sum_le_sum fun k _ => ?_)
  --> k : Fin 3;  x✝ : k ∈ univ
  --> ⊢ -(h ↑k * |∑ j ∈ range n, if s j = 0 then 0 else s j * (m ↑k - X j ↑k)|) ≤ ∑ x_1 ∈ range n, (x.ofLp k - m ↑k) * (s x_1 * (m ↑k - X x_1 ↑k))
  simp only [zm, ← mul_sum]; apply neg_le_of_abs_le; rw [abs_mul]; gcongr; /-> ⊢ |x.ofLp k - m ↑k| ≤ h ↑k -/ exact b k
lemma tree {N : ℕ} {lo hi : ℕ → ℕ → ℝ} {ch ax : ℕ → ℕ} {B : ℝ} (ha : ∀ j, 0<a j)
    (h : (∀ i<N, (ch i = 0 ∧ B ≤ leaf n c a X (lo i) (hi i)) ∨ (i<ch i ∧ ch i+1<N ∧ ax i<3 ∧ lo (ch i+1) (ax i) ≤ hi (ch i) (ax i) ∧
      ∀ k<3, lo (ch i) k ≤ lo i k ∧ hi i k ≤ hi (ch i+1) k ∧ (k = ax i ∨ hi i k ≤ hi (ch i) k ∧ lo (ch i+1) k ≤ lo i k))))
    (h0 : 0<N) (hr : ∀ k<3, lo 0 k ≤ -128 ∧ 128 ≤ hi 0 k)
    (hf : B ≤ ∑ j ∈ range n, cFar (c j) (a j) (128-√(X j 0^2+X j 1^2+X j 2^2))) (x) : B ≤ lc n c (fun j => gs (a j) (pt (X j))) x := by
  rcases le_total 128 ‖x‖ with k|k
  --> k : 128 ≤ ‖x‖
  · refine hf.trans (sle fun j _ => far (ha j) ?_)
    --> j : ℕ;  x✝ : j < n  ⊢ 128 - √(X j 0 ^ 2 + X j 1 ^ 2 + X j 2 ^ 2) ≤ ‖x - pt (X j)‖
    rw [show X j 0^2+X j 1^2+X j 2^2 = ‖pt (X j)‖^2 from (nsq (pt (X j))).symm, sqrt_sq (norm_nonneg _)]
    --> ⊢ 128 - ‖pt (X j)‖ ≤ ‖x - pt (X j)‖
    linarith [norm_sub_norm_le x (pt (X j))]
  --> k : ‖x‖ ≤ 128
  have key (d) : ∀ i<N, N ≤ i+d → Ins (lo i) (hi i) x → B ≤ lc n c (fun j => gs (a j) (pt (X j))) x := by
    induction d with
    --> ⊢ ∀ i < N, N ≤ i + 0 → Ins (lo i) (hi i) x → B ≤ lc n c (fun j => gs (a j) (pt (X j))) x
    | zero => intro i _ _; /-> i : ℕ;  a✝¹ : i < N;  a✝ : N ≤ i + 0 -/ omega
    | succ d ih =>
      --> ih : ∀ i < N, N ≤ i + d → Ins (lo i) (hi i) x → B ≤ lc n c (fun j => gs (a j) (pt (X j))) x
      --> ⊢ ∀ i < N, N ≤ i + (d + 1) → Ins (lo i) (hi i) x → B ≤ lc n c (fun j => gs (a j) (pt (X j))) x
      intro i hN _ hx
      --> i : ℕ;  hN : i < N;  a✝ : N ≤ i + (d + 1);  hx : Ins (lo i) (hi i) x
      rcases h i hN with ⟨-,l⟩|⟨_,_,a3,e,f⟩
      --> l : B ≤ leaf n c a X (lo i) (hi i)
      · exact l.trans (leaf_le ha hx)
      --> left✝¹ : i < ch i;  left✝ : ch i + 1 < N;  a3 : ax i < 3;  e : lo (ch i + 1) (ax i) ≤ hi (ch i) (ax i)
      --> f : ∀ k < 3, lo (ch i) k ≤ lo i k ∧ hi i k ≤ hi (ch i + 1) k ∧ (k = ax i ∨ hi i k ≤ hi (ch i) k ∧ lo (ch i + 1) k ≤ lo i k)
      rcases le_total (x ⟨_,a3⟩) (hi (ch i) (ax i)) with z|z
      --> z : x.ofLp ⟨ax i, a3⟩ ≤ hi (ch i) (ax i)
      · refine ih (ch i) (by omega) (by omega) fun k => ⟨(f k k.2).1.trans (hx k).1, ?_⟩
        --> k : Fin 3  ⊢ x.ofLp k ≤ hi (ch i) ↑k
        rcases (f k k.2).2.2 with q|q
        --> q : ↑k = ax i
        · rwa [show k = ⟨_,a3⟩ from Fin.ext q]
        --> q : hi i ↑k ≤ hi (ch i) ↑k ∧ lo (ch i + 1) ↑k ≤ lo i ↑k
        · exact (hx k).2.trans q.1
      --> z : hi (ch i) (ax i) ≤ x.ofLp ⟨ax i, a3⟩
      · refine ih (ch i+1) (by omega) (by omega) fun k => ⟨?_, (hx k).2.trans (f k k.2).2.1⟩
        --> k : Fin 3  ⊢ lo (ch i + 1) ↑k ≤ x.ofLp k
        rcases (f k k.2).2.2 with q|q
        --> q : ↑k = ax i
        · rw [show k = ⟨_,a3⟩ from Fin.ext q]; /-> ⊢ lo (ch i + 1) ↑⟨ax i, a3⟩ ≤ x.ofLp ⟨ax i, a3⟩ -/ exact e.trans z
        --> q : hi i ↑k ≤ hi (ch i) ↑k ∧ lo (ch i + 1) ↑k ≤ lo i ↑k
        · exact q.2.trans (hx k).1
  refine key N 0 h0 (by omega) fun j => ?_
  --> j : Fin 3  ⊢ lo 0 ↑j ≤ x.ofLp j ∧ x.ofLp j ≤ hi 0 ↑j
  have := abs_le.1 ((PiLp.norm_apply_le x j).trans k)
  --> this : -128 ≤ x.ofLp j ∧ x.ofLp j ≤ 128
  exact ⟨(hr j j.2).1.trans this.1, this.2.trans (hr j j.2).2⟩
end W
end
end

-- Module Pair
def Pair.Facts : Prop :=
  (((0 : ℕ) < (Numerics.«pT»)) ∧ (((Numerics.«nu» ^ (2 : ℕ)) ≤ (Numerics.«ob» (0 : ℕ))) ∧ (∀ «t» : ℕ, «t» < (Numerics.«pT») → (((Numerics.«ob» «t») < Numerics.«oB») ∧ ((Numerics.«ob» «t») ≤ (Numerics.«ob» (0 : ℕ))))))) ∧
  ((1 : ℝ) ≤ ((Numerics.«otail» * (Real.exp … (the rest restates the numerics in Lean)
section
noncomputable section
namespace W
open QM Numerics Real Finset
def om (r : ℝ) := ∑ t ∈ range pT, oc t*exp (ob t*r^2)
def Ws (r : ℝ) := 1/r-softCoulomb mu r
lemma Ws_nn {r} (h : 0<r) : 0 ≤ Ws r := sub_nonneg.2 (softCoulomb_le _ h)
lemma om_ge (h : Pair.Facts) {r} (hr : 0<r) : 1 ≤ om r*Ws r := by
  obtain ⟨⟨T0,hn,hb⟩,ht,hm,-⟩ := h
  --> T0 : 0 < pT;  hn : nu ^ 2 ≤ ob 0;  hb : ∀ t < pT, ob t < oB ∧ ob t ≤ ob 0
  --> ht : 1 ≤ otail * rexp ((ob 0 - nu ^ 2) * 64) * (tsp * (nu - mu))
  --> hm : ∀ i < 524288, omesh (i + 1) ≤ omin (omesh i) (omesh (i + 1)) * (1 - erf (mu * omesh (i + 1)))
  have w0 := Ws_nn hr
  --> w0 : 0 ≤ Ws r
  rcases le_total r 8 with k|k
  --> k : r ≤ 8
  · obtain ⟨i,hi,a,b⟩ := exists_mesh_cell (m:=524288) (x:=r) omesh (by norm_num) ⟨by simp [omesh, hr.le], by norm_num [omesh]; /-> ⊢ r ≤ 8 -/ exact k⟩
    --> i : ℕ;  hi : i < 524288;  a : omesh i ≤ r;  b : r ≤ omesh (i + 1)
    have h := hm i hi
    --> h : omesh (i + 1) ≤ omin (omesh i) (omesh (i + 1)) * (1 - erf (mu * omesh (i + 1)))
    have z : 0 ≤ omesh i := by unfold omesh; /-> ⊢ 0 ≤ ↑i / 65536 -/ positivity
    generalize omesh (i+1) = s at *; generalize omesh i = l at *
    --> s : ℝ;  b : r ≤ s;  l : ℝ;  a : l ≤ r;  z : 0 ≤ l;  h : s ≤ omin l s * (1 - erf (mu * s))
    have s0 := hr.trans_le b
    --> s0 : 0 < s
    have o : omin l s ≤ om r := sle fun t _ => by
      --> t : ℕ;  x✝ : t < pT
      --> ⊢ min (oc t * rexp (ob t * l ^ 2)) (oc t * rexp (ob t * s ^ 2)) ≤ oc t * rexp (ob t * r ^ 2)
      have a2 := pow_le_pow_left₀ z a 2; have b2 := pow_le_pow_left₀ hr.le b 2
      --> a2 : l ^ 2 ≤ r ^ 2;  b2 : r ^ 2 ≤ s ^ 2
      rcases le_total 0 (oc t) with c|c <;> rcases le_total 0 (ob t) with d|d
      --> c : 0 ≤ oc t;  d : 0 ≤ ob t
      · exact min_le_of_left_le (mul_le_mul_of_nonneg_left (exp_le_exp.2 (by nlinarith)) c)
      --> c : 0 ≤ oc t;  d : ob t ≤ 0
      · exact min_le_of_right_le (mul_le_mul_of_nonneg_left (exp_le_exp.2 (by nlinarith)) c)
      --> c : oc t ≤ 0;  d : 0 ≤ ob t
      · exact min_le_of_right_le (mul_le_mul_of_nonpos_left (exp_le_exp.2 (by nlinarith)) c)
      --> c : oc t ≤ 0;  d : ob t ≤ 0
      · exact min_le_of_left_le (mul_le_mul_of_nonpos_left (exp_le_exp.2 (by nlinarith)) c)
    have e {r} (h : 0<r) : Ws r = (1-erf (mu*r))/r := by rw [Ws, softCoulomb_eq_erf _ h.ne']; /-> ⊢ 1 / r - erf (mu * r) / r = (1 - erf (mu * r)) / r -/ ring
    have m : erf (mu*r) ≤ erf (mu*s) := by
      simpa [softCoulomb_eq_erf] using softCoulomb_mono 1 (mul_le_mul_of_nonneg_left b (by norm_num [mu] : 0 ≤ mu))
    have p : 0 ≤ 1-erf (mu*s) := by simpa [e s0, le_div_iff₀ s0] using Ws_nn s0
    have o0 : 0 ≤ omin l s := by by_contra c; /-> c : ¬0 ≤ omin l s  ⊢ False -/ nlinarith
    rw [e hr, ← mul_div_assoc, le_div_iff₀ hr]
    --> ⊢ 1 * r ≤ om r * (1 - erf (mu * r))
    linarith [mul_le_mul o (sub_le_sub_left m 1) p (o0.trans o)]
  --> k : 8 ≤ r
  · have r2 : 64 ≤ r^2 := by nlinarith
    have o : otail*exp (ob 0*r^2) ≤ om r := by
      rw [om, ← Nat.sub_add_cancel (show 1 ≤ pT from T0), sum_range_succ', otail, add_comm, add_mul, sum_mul]
      --> ⊢ ∑ i ∈ range (pT - 1), (if oc (i + 1) < 0 then oc (i + 1) * rexp ((ob (i + 1) - ob 0) * 64) else 0) * rexp (ob 0 * r ^ 2) + oc 0 * rexp (ob 0 * r ^ 2) ≤ ∑ k ∈ range (pT - 1), oc (k + 1) * rexp (ob (k + 1) * r ^ 2) + oc 0 * rexp (ob 0 * r ^ 2)
      refine add_le_add (sle fun t ht => ?_) le_rfl
      --> t : ℕ;  ht : t < pT - 1
      --> ⊢ (if oc (t + 1) < 0 then oc (t + 1) * rexp ((ob (t + 1) - ob 0) * 64) else 0) * rexp (ob 0 * r ^ 2) ≤ oc (t + 1) * rexp (ob (t + 1) * r ^ 2)
      have := (hb (t+1) (by omega)).2
      --> this : ob (t + 1) ≤ ob 0
      split_ifs with c
      --> c : oc (t + 1) < 0
      --> ⊢ oc (t + 1) * rexp ((ob (t + 1) - ob 0) * 64) * rexp (ob 0 * r ^ 2) ≤ oc (t + 1) * rexp (ob (t + 1) * r ^ 2)
      · rw [mul_assoc, ← exp_add]; /-> ⊢ oc (t + 1) * rexp ((ob (t + 1) - ob 0) * 64 + ob 0 * r ^ 2) ≤ oc (t + 1) * rexp (ob (t + 1) * r ^ 2) -/ exact mul_le_mul_of_nonpos_left (exp_le_exp.2 (by nlinarith)) c.le
      --> c : ¬oc (t + 1) < 0  ⊢ 0 * rexp (ob 0 * r ^ 2) ≤ oc (t + 1) * rexp (ob (t + 1) * r ^ 2)
      · rw [zero_mul]; /-> ⊢ 0 ≤ oc (t + 1) * rexp (ob (t + 1) * r ^ 2) -/ exact mul_nonneg (not_lt.1 c) (exp_pos _).le
    have mn : mu<nu := by norm_num [mu,nu]
    have tp : 0<tsp := by unfold tsp; /-> ⊢ 0 < 2 / √π -/ positivity
    have cp := mul_pos tp (sub_pos.2 mn)
    --> cp : 0 < tsp * (nu - mu)
    have w : tsp*(nu-mu)*exp (-nu^2*r^2) ≤ Ws r := by
      obtain ⟨t,⟨a,b⟩,e⟩ := exists_hasDerivAt_eq_slope (softCoulomb · r) _ mn (by fun_prop) fun t _ => Kernel.hasDerivAt_soft t r
      --> t : ℝ;  e : 2 / √π * rexp (-t ^ 2 * r ^ 2) = (softCoulomb nu r - softCoulomb mu r) / (nu - mu)
      --> a : mu < t;  b : t < nu
      have t0 : 0 ≤ t := le_trans (by norm_num [mu]) a.le
      have : exp (-nu^2*r^2) ≤ exp (-t^2*r^2) := by gcongr
      have := mul_le_mul_of_nonneg_left this cp.le
      --> this : tsp * (nu - mu) * rexp (-nu ^ 2 * r ^ 2) ≤ tsp * (nu - mu) * rexp (-t ^ 2 * r ^ 2)
      rw [eq_div_iff (sub_pos.2 mn).ne'] at e
      --> e : 2 / √π * rexp (-t ^ 2 * r ^ 2) * (nu - mu) = softCoulomb nu r - softCoulomb mu r
      unfold Ws; unfold tsp at this ⊢; /-> this : 2 / √π * (nu - mu) * rexp (-nu ^ 2 * r ^ 2) ≤ 2 / √π * (nu - mu) * rexp (-t ^ 2 * r ^ 2)  ⊢ 2 / √π * (nu - mu) * rexp (-nu ^ 2 * r ^ 2) ≤ 1 / r - softCoulomb mu r -/ linarith [softCoulomb_le nu hr]
    have o0 : 0<otail := pos_of_mul_pos_left (pos_of_mul_pos_left (one_pos.trans_le ht) cp.le) (exp_pos _).le
    have x : exp ((ob 0-nu^2)*64) ≤ exp (ob 0*r^2)*exp (-nu^2*r^2) := by rw [← exp_add, exp_le_exp]; /-> ⊢ (ob 0 - nu ^ 2) * 64 ≤ ob 0 * r ^ 2 + -nu ^ 2 * r ^ 2 -/ nlinarith
    linarith [mul_le_mul o w (by positivity) (le_trans (by positivity) o), mul_le_mul_of_nonneg_left x (mul_pos o0 cp).le]
def HI (f : Config 2 → ℝ) (v : ℝ) := Integrable f ∧ ∫ y, f y = v
lemma HI.sum {n} {f : ℕ → Config 2 → ℝ} {v : ℕ → ℝ} (c : ℕ → ℝ) (h : ∀ i<n, HI (f i) (v i)) :
    HI (fun y => ∑ i ∈ range n, c i*f i y) (∑ i ∈ range n, c i*v i) :=
  ⟨integrable_finsetSum _ fun i hi => (h i (mem_range.1 hi)).1.const_mul _, (isum c fun i hi => (h i hi).1).trans (sc fun i hi => by rw [(h i hi).2])⟩
lemma HI.eq {f g v w} (h : HI f v) (a : ∀ y, f y = g y) (b : v = w) : HI g w := by rwa [← funext a, ← b]
lemma HI.mul {f v} (h : HI f v) (c : ℝ) : HI (fun y => c*f y) (c*v) := ⟨h.1.const_mul c, by rw [integral_const_mul, h.2]⟩
lemma hi1 {p q b : ℝ} (P Q : Space) (hp : 1.8 ≤ p) (hq : 1.8 ≤ q) (hb : b<0.9) :
    HI (fun y => gs p P (y 0)*(gs (-b) (y 0) (y 1)*gs q Q (y 1))) (pi3*oterm b (p*q-b*(p+q)) (p*q*‖P-Q‖^2)) := by
  have h1 : 0 < -b+q := by linarith
  have h0 : 0 < p*q-b*(p+q) := by nlinarith [mul_nonneg (sub_nonneg.2 hp) (sub_nonneg.2 hq)]
  have e : p + -b*q/(-b+q) = (p*q-b*(p+q))/(-b+q) := by field_simp; /-> ⊢ p * (-b + q) + -(b * q) = p * q - b * (p + q) -/ ring
  have h2 : 0 < p + -b*q/(-b+q) := by rw [e]; /-> ⊢ 0 < (p * q - b * (p + q)) / (-b + q) -/ positivity
  have i {a c} (A B) (h : 0<a+c) : Integrable fun x => gs a A x*gs c B x := by
    simp only [gs_mul h]; /-> ⊢ Integrable (fun x => ek a c (‖A - B‖ ^ 2) * gs (a + c) (md a c A B) x) volume -/ exact (gs_trial h).integrable.const_mul _
  let G (z : Space × Space) := gs p P z.1*(gs (-b) z.1 z.2*gs q Q z.2)
  have v (x) : ∫ y, G (x,y) = gs p P x*gs (-b*q/(-b+q)) Q x*vol (-b+q) := by
    simp only [G, integral_const_mul, gg h1, ov]; rw [mul_assoc]; /-> ⊢ gs p P x * (ek (-b) q (‖x - Q‖ ^ 2) * vol (-b + q)) = gs p P x * (gs (-b * q / (-b + q)) Q x * vol (-b + q)) -/ rfl
  have I : Integrable G (volume.prod volume) := by
    refine (integrable_prod_iff (Continuous.aestronglyMeasurable (by simp only [G,gs]; fun_prop))).2 ⟨.of_forall fun x => (i x Q h1).const_mul (gs p P x), ?_⟩
    --> ⊢ Integrable (fun x => ∫ (y : Space), ‖G (x, y)‖) volume
    have n (z) : ‖G z‖ = G z := norm_of_nonneg (mul_pos gs_pos (mul_pos gs_pos gs_pos)).le
    simp only [n, v]; /-> ⊢ Integrable (fun x => gs p P x * gs (-b * q / (-b + q)) Q x * vol (-b + q)) volume -/ exact (i _ _ h2).mul_const _
  have m := volume_preserving_finTwoArrow Space
  --> m : MeasurePreserving (⇑MeasurableEquiv.finTwoArrow) volume volume
  refine ⟨m.integrable_comp_of_integrable I, (m.integral_comp' G).trans ?_⟩
  --> ⊢ ∫ (y : Space × Space), G y = pi3 * oterm b (p * q - b * (p + q)) (p * q * ‖P - Q‖ ^ 2)
  rw [Measure.volume_eq_prod, integral_prod _ I]
  --> ⊢ ∫ (x : Space) (y : Space), G (x, y) = pi3 * oterm b (p * q - b * (p + q)) (p * q * ‖P - Q‖ ^ 2)
  simp only [v, integral_mul_const, gg h2]
  --> ⊢ ov p (-b * q / (-b + q)) (‖P - Q‖ ^ 2) * vol (-b + q) = …
  simp only [ov, ek, e, oterm, pi3, vol]
  --> ⊢ rexp (-(p * (-b * q / (-b + q)) / ((p * q - b * (p + q)) / (-b + q))) * ‖P - Q‖ ^ 2) * (π / ((p * q - b * (p + q)) / (-b + q)) * √(π / ((p * q - b * (p + q)) / (-b + q)))) * (π / (-b + q) * √(π / (-b + q))) = π ^ 3 * (rexp (b * (p * q * ‖P - Q‖ ^ 2) / (p * q - b * (p + q))) / ((p * q - b * (p + q)) * √(p * q - b * (p + q))))
  generalize p*q-b*(p+q) = d at *; generalize -b+q = s at *
  --> d : ℝ;  h0 : 0 < d;  s : ℝ;  h1 : 0 < s;  h2 : 0 < p + -b * q / s
  --> v : ∀ (x : Space), ∫ (y : Space), G (x, y) = gs p P x * gs (-b * q / s) Q x * vol s
  --> e : p + -b * q / s = d / s
  --> ⊢ rexp (-(p * (-b * q / s) / (d / s)) * ‖P - Q‖ ^ 2) * (π / (d / s) * √(π / (d / s))) * (π / s * √(π / s)) = π ^ 3 * (rexp (b * (p * q * ‖P - Q‖ ^ 2) / d) / (d * √d))
  rw [show -(p*(-b*q/s)/(d/s))*‖P-Q‖^2 = b*(p*q*‖P-Q‖^2)/d by field_simp]
  --> ⊢ … * (π / (d / s) * √(π / (d / s))) * (π / s * √(π / s)) = π ^ 3 * (rexp (b * (p * q * ‖P - Q‖ ^ 2) / d) / (d * √d))
  simp only [sqrt_div pi_pos.le, sqrt_div h0.le]; field_simp; /-> ⊢ √π ^ 2 = π -/ exact sq_sqrt pi_pos.le
def lb (A p : ℕ) := gs (pa A p) (pt (pX A p))
lemma pa_ge (A p) : 0.9 ≤ pa A p := le_max_right _ _
lemma pa_pos (A p) : 0 < pa A p := by linarith [pa_ge A p]
lemma lb_trial (A p) : Trial (lb A p) := gs_trial (pa_pos A p)
def hf (A a : ℕ) := lc PP (pC A a) (lb A)
@[fun_prop] lemma hf_trial (A a) : Trial (hf A a) := lc_trial (lb_trial A)
lemma dd_pt (X Y : ℕ → ℝ) : dd (X 0) (X 1) (X 2) (Y 0) (Y 1) (Y 2) = ‖pt X-pt Y‖^2 := dd_eq ..
lemma hi2 (h : Pair.Facts) (e p q r s) : HI (fun y => om ‖y 0-y 1‖*(lb (bA e) p (y 0)*lb (bB e) r (y 0))*(lb (bA e) q (y 1)*lb (bB e) s (y 1))) (prim e p q r s) := by
  have a (p r) : 1.8 ≤ qa e p r := by unfold qa; /-> ⊢ 1.8 ≤ pa (bA e) p + pa (bB e) r -/ linarith [pa_ge (bA e) p, pa_ge (bB e) r]
  have m (p r x) : lb (bA e) p x*lb (bB e) r x = qK e p r*gs (qa e p r) (pt (qX e p r)) x := by
    rw [lb, lb, gs_mul (add_pos (pa_pos _ _) (pa_pos _ _)), qK, pdd, dd_pt]; /-> ⊢ ek (pa (bA e) p) (pa (bB e) r) (‖pt (pX (bA e) p) - pt (pX (bB e) r)‖ ^ 2) * gs (pa (bA e) p + pa (bB e) r) (md (pa (bA e) p) (pa (bB e) r) (pt (pX (bA e) p)) (pt (pX (bB e) r))) x = ek (pa (bA e) p) (pa (bB e) r) (‖pt (pX (bA e) p) - pt (pX (bB e) r)‖ ^ 2) * gs (qa e p r) (pt (qX e p r)) x -/ rfl
  refine ((HI.sum oc fun t ht => hi1 (pt (qX e p r)) (pt (qX e q s)) (a p r) (a q s) ((h.1.2.2 t ht).1.trans (by norm_num [oB]))).mul (qK e p r*qK e q s)).eq (fun y => ?_) ?_
  --> y : Config 2
  --> ⊢ qK e p r * qK e q s * ∑ i ∈ range pT, oc i * (gs (qa e p r) (pt (qX e p r)) (y 0) * (gs (-ob i) (y 0) (y 1) * gs (qa e q s) (pt (qX e q s)) (y 1))) = …
  · rw [m, m]; simp only [om, sum_mul, mul_sum]; refine sc fun t _ => ?_
    --> t : ℕ;  x✝ : t < pT
    --> ⊢ qK e p r * qK e q s * (oc t * (gs (qa e p r) (pt (qX e p r)) (y 0) * (gs (-ob t) (y 0) (y 1) * gs (qa e q s) (pt (qX e q s)) (y 1)))) = oc t * rexp (ob t * ‖y 0 - y 1‖ ^ 2) * (qK e p r * gs (qa e p r) (pt (qX e p r)) (y 0)) * (qK e q s * gs (qa e q s) (pt (qX e q s)) (y 1))
    simp only [gs, neg_neg, norm_sub_rev (y 1) (y 0)]; /-> ⊢ qK e p r * qK e q s * (oc t * (rexp (-qa e p r * ‖y 0 - pt (qX e p r)‖ ^ 2) * (rexp (ob t * ‖y 0 - y 1‖ ^ 2) * rexp (-qa e q s * ‖y 1 - pt (qX e q s)‖ ^ 2)))) = … * (qK e p r * rexp (-qa e p r * ‖y 0 - pt (qX e p r)‖ ^ 2)) * (qK e q s * rexp (-qa e q s * ‖y 1 - pt (qX e q s)‖ ^ 2)) -/ ring
  --> ⊢ qK e p r * qK e q s * ∑ i ∈ range pT, oc i * (pi3 * oterm (ob i) (qa e p r * qa e q s - ob i * (qa e p r + qa e q s)) (qa e p r * qa e q s * ‖pt (qX e p r) - pt (qX e q s)‖ ^ 2)) = prim e p q r s
  · simp only [prim, oint, dd_pt, mul_sum]; /-> ⊢ ∑ i ∈ range pT, qK e p r * qK e q s * (oc i * …) = ∑ i ∈ range pT, qK e p r * qK e q s * (pi3 * (oc i * oterm (ob i) (qa e p r * qa e q s - ob i * (qa e p r + qa e q s)) (qa e p r * qa e q s * ‖pt (qX e p r) - pt (qX e q s)‖ ^ 2))) -/ exact sc fun _ _ => by ring
def pf (A i : ℕ) (y : Config 2) := hf A (i/MM) (y 0)*hf A (i%MM) (y 1)
lemma hi3 (h : Pair.Facts) (e i j) : HI (fun y => om ‖y 0-y 1‖*(pf (bA e) i y*pf (bB e) j y)) (U4 e j i) := by
  have u (p q r s) : (if p<q then U0 e q p s r else U0 e p q r s) = prim e p q r s := by
    unfold U0; split_ifs <;> try first | omega | rfl
    --> h✝¹ : p < q;  h✝ : ¬q < p  ⊢ prim e q p s r = prim e p q r s
    simp only [prim, oint, dd_pt]; /-> ⊢ qK e q s * qK e p r * (pi3 * ∑ x ∈ range pT, oc x * oterm (ob x) (qa e q s * qa e p r - ob x * (qa e q s + qa e p r)) (qa e q s * qa e p r * ‖pt (qX e q s) - pt (qX e p r)‖ ^ 2)) = qK e p r * qK e q s * (pi3 * ∑ x ∈ range pT, oc x * oterm (ob x) (qa e p r * qa e q s - ob x * (qa e p r + qa e q s)) (qa e p r * qa e q s * ‖pt (qX e p r) - pt (qX e q s)‖ ^ 2)) -/ rw [norm_sub_rev, mul_comm (qK e q s), mul_comm (qa e q s), add_comm (qa e q s)]
  simp only [U4, U3, U2, U1, zm, u]
  --> ⊢ HI … (∑ x ∈ range PP, pC (bA e) (i / MM) x * ∑ x_1 ∈ range PP, pC (bA e) (i % MM) x_1 * ∑ x_2 ∈ range PP, pC (bB e) (j / MM) x_2 * ∑ x_3 ∈ range PP, pC (bB e) (j % MM) x_3 * prim e x x_1 x_2 x_3)
  refine (HI.sum _ fun p _ => HI.sum _ fun q _ => HI.sum _ fun r _ => HI.sum _ fun s _ => hi2 h e p q r s).eq (fun y => ?_) rfl
  --> y : Config 2
  --> ⊢ ∑ i_1 ∈ range PP, pC (bA e) (i / MM) i_1 * ∑ i_2 ∈ range PP, pC (bA e) (i % MM) i_2 * ∑ i ∈ range PP, pC (bB e) (j / MM) i * ∑ i_3 ∈ range PP, pC (bB e) (j % MM) i_3 * (om ‖y 0 - y 1‖ * (lb (bA e) i_1 (y 0) * lb (bB e) i (y 0)) * (lb (bA e) i_2 (y 1) * lb (bB e) i_3 (y 1))) = …
  conv_rhs => rw [mul_comm]; simp only [pf, hf, lc, mul_assoc]; simp only [sum_mul]
  --> ⊢ … = ∑ i_1 ∈ range PP, pC (bA e) (i / MM) i_1 * lb (bA e) i_1 (y 0) * ∑ i_2 ∈ range PP, pC (bA e) (i % MM) i_2 * lb (bA e) i_2 (y 1) * ∑ i ∈ range PP, pC (bB e) (j / MM) i * lb (bB e) i (y 0) * ∑ i ∈ range PP, pC (bB e) (j % MM) i * lb (bB e) i (y 1) * om ‖y 0 - y 1‖
  simp only [mul_sum]
  exact sc fun _ _ => sc fun _ _ => sc fun _ _ => sc fun _ _ => by ring
lemma hi4 (h : Pair.Facts) {A B} (a : A<5) (b : B<5) (i j) : HI (fun y => om ‖y 0-y 1‖*(pf A i y*pf B j y)) (pG A i B j) := by
  unfold pG; split_ifs with c
  --> c : A < B  ⊢ HI (fun y => om ‖y 0 - y 1‖ * (pf A i y * pf B j y)) (U4 (blk B A) i j)
  · have e := h.2.2.2.1 B b A (by omega); /-> e : bA (blk B A) = B ∧ bB (blk B A) = A -/ exact (hi3 h _ j i).eq (fun y => by rw [e.1, e.2]; ring) rfl
  --> c : ¬A < B  ⊢ HI (fun y => om ‖y 0 - y 1‖ * (pf A i y * pf B j y)) (U4 (blk A B) j i)
  · have e := h.2.2.2.1 A a B (by omega); /-> e : bA (blk A B) = A ∧ bB (blk A B) = B -/ exact (hi3 h _ i j).eq (fun y => by rw [e.1, e.2]) rfl
lemma wW : Weight fun y : Config 2 => Ws ‖y 0-y 1‖ := by unfold Ws; /-> ⊢ Weight fun y => 1 / ‖y 0 - y 1‖ - softCoulomb mu ‖y 0 - y 1‖ -/ fun_prop
lemma pair_le (h : Pair.Facts) {u} (hu : Test u) : ∑ A ∈ range 5, quad NN (pB A) (fun i => ∫ y, pf A i y*u y) ≤ ∫ y, Ws ‖y 0-y 1‖*u y^2 := by
  let z A i := ∫ y, pf A i y*u y
  have hs := h.2.2.2.2.1; have hI := h.2.2.2.2.2.1
  --> hs : psd (5 * NN) fun i j => (if i / NN = j / NN then pD (i / NN) (i % NN) (j % NN) else 0) - pG (i / NN) (i % NN) (j / NN) (j % NN)
  --> hI : ∀ A < 5, ∀ i < NN, ∀ t < pW, pI A i t < NN
  let L A k l := ∑ t ∈ range pW, if pI A k t = l then pV A k t else 0
  let t A i := ∑ k ∈ range NN, z A k*L A k i
  let T i := t (i/NN) (i%NN)
  have lt {i} (h : i<5*NN) : i/NN<5 := Nat.div_lt_of_lt_mul (by linarith)
  have a := HI.sum T fun i hi => HI.sum T fun j hj => hi4 h (lt hi) (lt hj) (i%NN) (j%NN)
  --> a : HI (fun y => ∑ i ∈ range (5 * NN), T i * ∑ i_1 ∈ range (5 * NN), T i_1 * (om ‖y 0 - y 1‖ * (pf (i / NN) (i % NN) y * pf (i_1 / NN) (i_1 % NN) y))) (∑ i ∈ range (5 * NN), T i * ∑ i_1 ∈ range (5 * NN), T i_1 * pG (i / NN) (i % NN) (i_1 / NN) (i_1 % NN))
  have b := (HI.sum (n:=5*NN) T fun i _ => (⟨(by unfold pf; fun_prop), rfl⟩ : HI (fun y => pf (i/NN) (i%NN) y*u y) (z (i/NN) (i%NN)))).mul 2
  --> b : HI (fun y => 2 * ∑ i ∈ range (5 * NN), T i * (pf (i / NN) (i % NN) y * u y)) (2 * ∑ i ∈ range (5 * NN), T i * z (i / NN) (i % NN))
  have w : Integrable fun y => Ws ‖y 0-y 1‖*u y^2 := (wW.mul_rapid (hu.rapid.pow 2)).integrable
  have k := integral_mono_ae b.1 (w.add a.1) (by
    --> ⊢ (fun y => 2 * ∑ i ∈ range (5 * NN), T i * (pf (i / NN) (i % NN) y * u y)) ≤ᵐ[volume] (fun y => Ws ‖y 0 - y 1‖ * u y ^ 2) + fun y => ∑ i ∈ range (5 * NN), T i * ∑ i_1 ∈ range (5 * NN), T i_1 * (om ‖y 0 - y 1‖ * (pf (i / NN) (i % NN) y * pf (i_1 / NN) (i_1 % NN) y))
    filter_upwards [ae_distinct (N:=2)] with y hy
    --> y : Config 2;  hy : ∀ (i j : Fin 2), i ≠ j → y i ≠ y j
    --> ⊢ … ≤ ((fun y => Ws ‖y 0 - y 1‖ * u y ^ 2) + …) y
    have r := norm_sub_pos_iff.2 (hy 0 1 (by decide))
    --> r : 0 < ‖y 0 - y 1‖
    have o := om_ge h r; have w := Ws_nn r
    --> o : 1 ≤ om ‖y 0 - y 1‖ * Ws ‖y 0 - y 1‖;  w : 0 ≤ Ws ‖y 0 - y 1‖
    have o0 := pos_of_mul_pos_left (one_pos.trans_le o) w
    --> o0 : 0 < om ‖y 0 - y 1‖
    have (F : ℝ) : 2*(F*u y) ≤ Ws ‖y 0-y 1‖*u y^2+F*F*om ‖y 0-y 1‖ := le_of_mul_le_mul_left (by
      --> F : ℝ
      --> ⊢ om ‖y 0 - y 1‖ * (2 * (F * u y)) ≤ om ‖y 0 - y 1‖ * (Ws ‖y 0 - y 1‖ * u y ^ 2 + F * F * om ‖y 0 - y 1‖)
      linarith [sq_nonneg (om ‖y 0-y 1‖*F-u y), mul_le_mul_of_nonneg_right o (sq_nonneg (u y))]) o0
    refine le_of_eq_of_le ?_ ((this (∑ i ∈ range (5*NN), T i*pf (i/NN) (i%NN) y)).trans_eq ?_)
    --> ⊢ … = 2 * ((∑ i ∈ range (5 * NN), T i * pf (i / NN) (i % NN) y) * u y)
    · simp only [sum_mul, mul_assoc]
    --> ⊢ Ws ‖y 0 - y 1‖ * u y ^ 2 + ((∑ i ∈ range (5 * NN), T i * pf (i / NN) (i % NN) y) * ∑ i ∈ range (5 * NN), T i * pf (i / NN) (i % NN) y) * om ‖y 0 - y 1‖ = …
    · simp only [Pi.add_apply]; congr 1; simp only [sum_mul, mul_sum]; /-> ⊢ ∑ x ∈ range (5 * NN), ∑ i ∈ range (5 * NN), T i * pf (i / NN) (i % NN) y * (T x * pf (x / NN) (x % NN) y) * om ‖y 0 - y 1‖ = ∑ x ∈ range (5 * NN), ∑ i ∈ range (5 * NN), T x * (T i * (om ‖y 0 - y 1‖ * (pf (x / NN) (x % NN) y * pf (i / NN) (i % NN) y))) -/ exact sc fun _ _ => sc fun _ _ => by ring)
  --> k : ∫ (x : Config 2), 2 * ∑ i ∈ range (5 * NN), T i * (pf (i / NN) (i % NN) x * u x) ≤ ∫ (x : Config 2), ((fun y => Ws ‖y 0 - y 1‖ * u y ^ 2) + fun y => ∑ i ∈ range (5 * NN), T i * ∑ i_1 ∈ range (5 * NN), T i_1 * (om ‖y 0 - y 1‖ * (pf (i / NN) (i % NN) y * pf (i_1 / NN) (i_1 % NN) y))) x
  rw [b.2, integral_add' w a.1, a.2] at k
  --> k : 2 * ∑ i ∈ range (5 * NN), T i * z (i / NN) (i % NN) ≤ (∫ (a : Config 2), Ws ‖a 0 - a 1‖ * u a ^ 2) + ∑ i ∈ range (5 * NN), T i * ∑ i_1 ∈ range (5 * NN), T i_1 * pG (i / NN) (i % NN) (i_1 / NN) (i_1 % NN)
  have q := quad_le hs T
  --> q : quad (5 * NN) (fun i j => pG (i / NN) (i % NN) (j / NN) (j % NN)) T ≤ quad (5 * NN) (fun i j => if i / NN = j / NN then pD (i / NN) (i % NN) (j % NN) else 0) T
  simp only [quad_eq, mul_comm (pG _ _ _ _)] at q
  --> q : ∑ x ∈ range (5 * NN), T x * ∑ x_1 ∈ range (5 * NN), T x_1 * pG (x / NN) (x % NN) (x_1 / NN) (x_1 % NN) ≤ ∑ i ∈ range (5 * NN), T i * ∑ j ∈ range (5 * NN), (if i / NN = j / NN then pD (i / NN) (i % NN) (j % NN) else 0) * T j
  refine le_trans (le_of_eq ?_) (sub_le_iff_le_add.2 (k.trans (add_le_add le_rfl q)))
  --> ⊢ … = 2 * ∑ i ∈ range (5 * NN), T i * z (i / NN) (i % NN) - ∑ i ∈ range (5 * NN), T i * ∑ j ∈ range (5 * NN), (if i / NN = j / NN then pD (i / NN) (i % NN) (j % NN) else 0) * T j
  simp only [T, fun A i => sum_range_div_mod 5 NN fun B j => (if A=B then pD A i j else 0)*t B j]
  --> ⊢ … = 2 * ∑ x ∈ range (5 * NN), t (x / NN) (x % NN) * z (x / NN) (x % NN) - ∑ x ∈ range (5 * NN), t (x / NN) (x % NN) * ∑ i ∈ range 5, ∑ j ∈ range NN, (if x / NN = i then pD (x / NN) (x % NN) j else 0) * t i j
  rw [sum_range_div_mod 5 NN fun A i => t A i*z A i, sum_range_div_mod 5 NN fun A i => t A i*∑ B ∈ range 5, ∑ j ∈ range NN, (if A=B then pD A i j else 0)*t B j, mul_sum, ← sum_sub_distrib]
  --> ⊢ … = ∑ x ∈ range 5, (2 * ∑ j ∈ range NN, t x j * z x j - ∑ j ∈ range NN, t x j * ∑ B ∈ range 5, ∑ j_1 ∈ range NN, (if x = B then pD x j j_1 else 0) * t B j_1)
  refine sc fun A hA => ?_
  --> A : ℕ;  hA : A < 5
  --> ⊢ (quad NN (pB A) …) = 2 * ∑ j ∈ range NN, t A j * z A j - ∑ j ∈ range NN, t A j * ∑ B ∈ range 5, ∑ j_1 ∈ range NN, (if A = B then pD A j j_1 else 0) * t B j_1
  simp only [ite_mul, zero_mul, sum_ite_irrel, sum_const_zero, sum_ite_eq, mem_range, hA, if_true]
  --> ⊢ … = 2 * ∑ j ∈ range NN, t A j * z A j - ∑ x ∈ range NN, t A x * ∑ x_1 ∈ range NN, pD A x x_1 * t A x_1
  have sp (k) (hk : k<NN) (f : ℕ → ℝ) : ∑ l ∈ range NN, L A k l*f l = ∑ t ∈ range pW, f (pI A k t)*pV A k t := by
    simp only [L, sum_mul]; rw [sum_comm]; /-> ⊢ ∑ y ∈ range pW, ∑ x ∈ range NN, (if pI A k y = x then pV A k y else 0) * f x = … -/ exact sc fun t ht => by simp [hI A hA k hk t ht, mul_comm]
  rw [← quad_eq, swp, ← quad_eq, quad_conj, ← quad_mul]
  --> ⊢ … = quad NN (fun i j => 2 * L A i j) (z A) - ∑ a ∈ range NN, ∑ b ∈ range NN, (z A a * ∑ i ∈ range NN, ∑ j ∈ range NN, L A a i * pD A i j * L A b j) * z A b
  simp only [quad, ← sum_sub_distrib]; refine sc fun k hk => sc fun l hl => ?_
  --> k : ℕ;  hk : k < NN;  l : ℕ;  hl : l < NN
  --> ⊢ (∫ (y : Config 2), pf A k y * u y) * pB A k l * ∫ (y : Config 2), pf A l y * u y = z A k * (2 * L A k l) * z A l - (z A k * ∑ i ∈ range NN, ∑ j ∈ range NN, L A k i * pD A i j * L A l j) * z A l
  have : ∑ i ∈ range NN, ∑ j ∈ range NN, L A k i*pD A i j*L A l j = ∑ t ∈ range pW, pLD A l (pI A k t)*pV A k t := by
    simp only [mul_assoc, ← mul_sum]; rw [sp k hk]
    --> ⊢ ∑ t ∈ range pW, (∑ i ∈ range NN, pD A (pI A k t) i * L A l i) * pV A k t = …
    refine sc fun _ _ => ?_
    --> x✝ : x✝¹ < pW
    --> ⊢ (∑ i ∈ range NN, pD A (pI A k x✝¹) i * L A l i) * pV A k x✝¹ = pLD A l (pI A k x✝¹) * pV A k x✝¹
    simp only [pLD, zm]; rw [← sp l hl]; /-> ⊢ … = (∑ l_1 ∈ range NN, L A l l_1 * pD A (pI A k x✝¹) l_1) * pV A k x✝¹ -/ simp only [mul_comm]
  rw [this]; simp only [pB, zm, L, z]; ring
lemma pair_lift (h : Pair.Facts) {ψ} (hP : Pauli 19 ψ) (hψ : Test ψ) :
    ∑ A ∈ range 5, S4 MM (fun p q r s => pB A (p*MM+q) (r*MM+s)*r2 ψ (hf A p) (hf A q) (hf A r) (hf A s))/2 ≤ ∑ i, ∑ j ∈ Iio i, ∫ x, Ws ‖x i-x j‖*ψ x^2 := by
  have bl (F : ℕ × ℕ → ℕ × ℕ → ℝ) : ∑ a ∈ range 5 ×ˢ range NN, ∑ b ∈ range 5 ×ˢ range NN, (if a.1=b.1 then pB a.1 a.2 b.2 else 0)*F a b = ∑ A ∈ range 5, ∑ i ∈ range NN, ∑ j ∈ range NN, pB A i j*F (A,i) (A,j) := by
    simp only [sum_product]; /-> ⊢ ∑ x ∈ range 5, ∑ x_1 ∈ range NN, ∑ x_2 ∈ range 5, ∑ x_3 ∈ range NN, (if x = x_2 then pB x x_1 x_3 else 0) * F (x, x_1) (x_2, x_3) = … -/ exact sc fun A hA => by simp [hA]
  have l (s t) := lift_pairs (I:=range 5 ×ˢ range NN) (M:=fun a b => if a.1=b.1 then pB a.1 a.2 b.2 else 0) (f:=fun a => hf a.1 (a.2/MM)) (g:=fun a => hf a.1 (a.2%MM)) s t hP hψ wW
    (fun _ _ => ⟨(hf_trial _ _).rapid,(hf_trial _ _).rapid⟩) fun u hu _ => by
      --> s t : ℕ;  u : (Fin 2 → Space) → ℝ;  hu : Test u;  x✝ : s = t → Pauli 2 u
      --> ⊢ ∑ a ∈ range 5 ×ˢ range NN, ∑ b ∈ range 5 ×ˢ range NN, (if a.1 = b.1 then pB a.1 a.2 b.2 else 0) * ((∫ (y : Fin 2 → Space), hf a.1 (a.2 / MM) (y 0) * hf a.1 (a.2 % MM) (y 1) * u y) * ∫ (y : Fin 2 → Space), hf b.1 (b.2 / MM) (y 0) * hf b.1 (b.2 % MM) (y 1) * u y) ≤ ∫ (y : Config 2), Ws ‖y 0 - y 1‖ * u y ^ 2
      rw [bl]; /-> ⊢ ∑ A ∈ range 5, ∑ i ∈ range NN, ∑ j ∈ range NN, pB A i j * ((∫ (y : Fin 2 → Space), hf (A, i).1 ((A, i).2 / MM) (y 0) * hf (A, i).1 ((A, i).2 % MM) (y 1) * u y) * ∫ (y : Fin 2 → Space), hf (A, j).1 ((A, j).2 / MM) (y 0) * hf (A, j).1 ((A, j).2 % MM) (y 1) * u y) ≤ … -/ exact le_of_eq_of_le (sc fun _ _ => sc fun _ _ => sc fun _ _ => by simp only [pf]; ring) (pair_le h hu)
  --> l : ∀ (s t : ℕ), ∑ a ∈ range 5 ×ˢ range NN, ∑ b ∈ range 5 ×ˢ range NN, (if a.1 = b.1 then pB a.1 a.2 b.2 else 0) * spinRdm₂ 19 ψ s t (hf a.1 (a.2 / MM)) (hf a.1 (a.2 % MM)) (hf b.1 (b.2 / MM)) (hf b.1 (b.2 % MM)) ≤ ∑ i with spin 19 i = s, ∑ j with spin 19 j = t ∧ j ≠ i, ∫ (x : Config 38), Ws ‖![x i, x j] 0 - ![x i, x j] 1‖ * ψ x ^ 2
  have k := sle (n:=2) fun s _ => sle (n:=2) fun t _ => l s t
  --> k : ∑ i ∈ range 2, ∑ i_1 ∈ range 2, ∑ a ∈ range 5 ×ˢ range NN, ∑ b ∈ range 5 ×ˢ range NN, (if a.1 = b.1 then pB a.1 a.2 b.2 else 0) * spinRdm₂ 19 ψ i i_1 (hf a.1 (a.2 / MM)) (hf a.1 (a.2 % MM)) (hf b.1 (b.2 / MM)) (hf b.1 (b.2 % MM)) ≤ ∑ i ∈ range 2, ∑ i_1 ∈ range 2, ∑ i with spin 19 i = i, ∑ j with spin 19 j = i_1 ∧ j ≠ i, ∫ (x : Config 38), Ws ‖![x i, x j] 0 - ![x i, x j] 1‖ * ψ x ^ 2
  rw [← sum_pairs_by_spin] at k
  --> k : … ≤ ∑ i, ∑ j < i, ((∫ (x : Config 38), …) + ∫ (x : Config 38), Ws ‖![x j, x i] 0 - ![x j, x i] 1‖ * ψ x ^ 2)
  rw [← sum_div, div_le_iff₀ two_pos]
  --> ⊢ (∑ i ∈ range 5, S4 MM fun p q r s => pB i (p * MM + q) (r * MM + s) * r2 ψ (hf i p) (hf i q) (hf i r) (hf i s)) ≤ (∑ i, …) * 2
  refine le_of_eq_of_le ?_ (k.trans_eq ?_)
  --> ⊢ … = ∑ i ∈ range 2, ∑ i_1 ∈ range 2, ∑ a ∈ range 5 ×ˢ range NN, ∑ b ∈ range 5 ×ˢ range NN, (if a.1 = b.1 then pB a.1 a.2 b.2 else 0) * spinRdm₂ 19 ψ i i_1 (hf a.1 (a.2 / MM)) (hf a.1 (a.2 % MM)) (hf b.1 (b.2 / MM)) (hf b.1 (b.2 % MM))
  · simp only [bl]; /-> ⊢ … = ∑ x ∈ range 2, ∑ x_1 ∈ range 2, ∑ x_2 ∈ range 5, ∑ x_3 ∈ range NN, ∑ x_4 ∈ range NN, pB x_2 x_3 x_4 * spinRdm₂ 19 ψ x x_1 (hf x_2 (x_3 / MM)) (hf x_2 (x_3 % MM)) (hf x_2 (x_4 / MM)) (hf x_2 (x_4 % MM)) -/ simp only [← flat, Nat.div_add_mod', r2, sum_range (n:=2), Fin.sum_univ_two, mul_add, sum_add_distrib, NN]
  --> ⊢ ∑ i, ∑ j < i, ((∫ (x : Config 38), Ws ‖![x i, x j] 0 - ![x i, x j] 1‖ * ψ x ^ 2) + ∫ (x : Config 38), Ws ‖![x j, x i] 0 - ![x j, x i] 1‖ * ψ x ^ 2) = …
  · simp only [sum_mul]; refine sum_congr rfl fun i _ => sum_congr rfl fun j _ => ?_
    --> i : Fin 38;  x✝¹ : i ∈ univ;  j : Fin 38;  x✝ : j ∈ Iio i
    --> ⊢ … + … = (∫ (x : Fin 38 → Space), Ws ‖x i - x j‖ * ψ x ^ 2) * 2
    have (x : Config 38) := norm_sub_rev (x j) (x i)
    --> this : ∀ (x : Config 38), ‖x j - x i‖ = ‖x i - x j‖
    simp [this, mul_two]
lemma pair_S (h : Pair.Facts) {A} (a : A<5) : psd (2*MM) fun p q => dl p q-dl (p%2) (q%2)*ip (hf A (p/2)) (hf A (q/2)) := by
  refine psd_congr (h.2.2.2.2.2.2.1 A a) fun p _ q _ => ?_
  --> p : ℕ;  x✝¹ : p < 2 * MM;  q : ℕ;  x✝ : q < 2 * MM
  --> ⊢ dl p q - dl (p % 2) (q % 2) * pS A (p / 2) (q / 2) = …
  simp only [hf, ip_lc2 (lb_trial A)]
  --> ⊢ … = dl p q - dl (p % 2) (q % 2) * ∑ i ∈ range PP, pC A (p / 2) i * ∑ j ∈ range PP, pC A (q / 2) j * ip (lb A i) (lb A j)
  simp only [pS, ip, lb, gg (add_pos (pa_pos _ _) (pa_pos _ _)), pdd, dd_pt]
end W
end
end

-- Module Grn
section
noncomputable section
namespace W
open QM Numerics Real Finset
open scoped Topology
open Filter hiding map
variable {a : ℝ} {A : Space} {u f : Space → ℝ}
lemma lap_parts (hu : Test u) (hf : ContDiff ℝ 1 f) : ∫ x, f x * lap u x = -∑ k, ∫ x, pd (unit k) f x * pd (unit k) u x := by
  simp only [lap, mul_sum]
  --> ⊢ ∫ (x : Space), ∑ i, f x * pd (unit i) (pd (unit i) u) x = …
  rw [integral_finsetSum _ fun k _ => ((hu.pd _).pd _).integrable_mul hf.continuous, ← sum_neg_distrib]
  --> ⊢ ∑ i, ∫ (a : Space), f a * pd (unit i) (pd (unit i) u) a = ∑ x, -∫ (x_1 : Space), pd (unit x) f x_1 * pd (unit x) u x_1
  exact sum_congr rfl fun k _ => (hu.pd _).by_parts hf _
lemma lap_sym (hu : Test u) (h : 0<a) : ∫ x, (gs a A x * lap u x + 2*(tg a A x * u x)) = 0 := by
  have g := gs_trial (A:=A) h; have := tg_trial (A:=A) h
  --> g : Trial (gs a A);  this : Trial (tg a A)
  have e := form_gs (A:=A) (Weight.const 0) h hu.trial
  --> e : form₁ (fun x => 0) (gs a A) u = ∫ (x : Space), (tg a A x + 0 * gs a A x) * u x
  rw [form₁_eq (Weight.const 0) g hu.trial] at e
  --> e : ∑ k, (∫ (x : Space), pd (unit k) (gs a A) x * pd (unit k) u x) / 2 + ∫ (x : Space), 0 * (gs a A x * u x) = …
  simp only [zero_mul, add_zero, integral_zero, ← sum_div] at e
  --> e : (∑ i, ∫ (x : Space), pd (unit i) (gs a A) x * pd (unit i) u x) / 2 = ∫ (x : Space), tg a A x * u x
  rw [integral_add (by fun_prop) (by fun_prop), lap_parts hu gs_smooth, integral_const_mul]; /-> ⊢ (-∑ k, ∫ (x : Space), pd (unit k) (gs a A) x * pd (unit k) u x) + 2 * ∫ (a_1 : Space), tg a A a_1 * u a_1 = 0 -/ linarith
lemma soft_lap (hu : Test u) {m : ℝ} (hm : 0 < m) :
    ∫ x, softCoulomb m ‖x-A‖ * lap u x = -(4 / √π) * (m^3 * ∫ x, gs (m^2) A x * u x) := by
  let G (t : ℝ) (x : Space) := gs (t^2) A x * lap u x + 2*(tg (t^2) A x * u x)
  have c1 := hu.smooth.continuous; have c2 := hu.lap.smooth.continuous
  --> c1 : Continuous u;  c2 : Continuous (lap u)
  have cG : Continuous (Function.uncurry G) := by simp only [G, gs, tg]; /-> ⊢ Continuous (Function.uncurry fun t x => rexp (-t ^ 2 * ‖x - A‖ ^ 2) * lap u x + 2 * ((3 * t ^ 2 - 2 * (t ^ 2) ^ 2 * ‖x - A‖ ^ 2) * rexp (-t ^ 2 * ‖x - A‖ ^ 2) * u x)) -/ fun_prop
  have e (x) : ∫ t in 0..m, G t x = √π/2*(softCoulomb m ‖x-A‖ * lap u x) + 2*m^3*(gs (m^2) A x * u x) := by
    rw [intervalIntegral.integral_eq_sub_of_hasDerivAt (f := fun m => √π/2*(softCoulomb m ‖x-A‖ * lap u x) + 2*m^3*(gs (m^2) A x * u x))]
    --> ⊢ … - (√π / 2 * (softCoulomb 0 ‖x - A‖ * lap u x) + 2 * 0 ^ 3 * (gs (0 ^ 2) A x * u x)) = √π / 2 * (softCoulomb m ‖x - A‖ * lap u x) + 2 * m ^ 3 * (gs (m ^ 2) A x * u x)
    · simp [softCoulomb]
    --> ⊢ ∀ x_1 ∈ Set.uIcc 0 m, HasDerivAt (fun m => …) (G x_1 x) x_1
    · intro t _
      --> t : ℝ;  a✝ : t ∈ Set.uIcc 0 m  ⊢ HasDerivAt … (G t x) t
      refine ((((Kernel.hasDerivAt_soft t ‖x-A‖).mul_const (lap u x)).const_mul (√π/2)).add (((hasDerivAt_pow 3 t).const_mul 2).mul (((hasDerivAt_pow 2 t).fun_neg.mul_const (‖x-A‖^2)).exp.mul_const (u x)))).congr_deriv ?_
      --> ⊢ √π / 2 * (2 / √π * rexp (-t ^ 2 * ‖x - A‖ ^ 2) * lap u x) + (2 * (↑3 * t ^ (3 - 1)) * (rexp (-t ^ 2 * ‖x - A‖ ^ 2) * u x) + 2 * t ^ 3 * (rexp (-t ^ 2 * ‖x - A‖ ^ 2) * (-(↑2 * t ^ (2 - 1)) * ‖x - A‖ ^ 2) * u x)) = G t x
      simp only [G, tg, gs]; norm_num; field_simp; /-> ⊢ lap u x + 2 * t ^ 2 * u x * (3 + -(2 * t ^ 2 * ‖x - A‖ ^ 2)) = lap u x + 2 * t ^ 2 * u x * (3 - 2 * t ^ 2 * ‖x - A‖ ^ 2) -/ ring
    --> ⊢ IntervalIntegrable (fun t => G t x) volume 0 m
    · exact (cG.uncurry_right x).intervalIntegrable _ _
  have I : Integrable (Function.uncurry G) ((volume.restrict (Set.Ioc 0 m)).prod volume) := by
    rw [Measure.restrict_prod_eq_prod_univ]
    --> ⊢ Integrable (Function.uncurry G) ((volume.prod volume).restrict (Set.Ioc 0 m ×ˢ Set.univ))
    refine (cG.continuousOn.integrableOn_compact ((isCompact_Icc (a:=0) (b:=m)).prod (IsCompact.union hu.compact hu.lap.compact))).of_forall_sdiff_eq_zero (measurableSet_Ioc.prod .univ) ?_
    --> ⊢ ∀ x ∈ Set.Ioc 0 m ×ˢ Set.univ \ Set.Icc 0 m ×ˢ (tsupport u ∪ tsupport (lap u)), Function.uncurry G x = 0
    rintro ⟨t,x⟩ ⟨⟨h,-⟩,k⟩
    --> t : ℝ;  x : Space;  k : (t, x) ∉ Set.Icc 0 m ×ˢ (tsupport u ∪ tsupport (lap u))
    --> h : (t, x).1 ∈ Set.Ioc 0 m  ⊢ Function.uncurry G (t, x) = 0
    have a : u x = 0 := image_eq_zero_of_notMem_tsupport fun z => k ⟨⟨h.1.le,h.2⟩,.inl z⟩
    have b : lap u x = 0 := image_eq_zero_of_notMem_tsupport fun z => k ⟨⟨h.1.le,h.2⟩,.inr z⟩
    simp [G,a,b]
  have s := integral_integral_swap I
  --> s : ∫ (x : ℝ) in Set.Ioc 0 m, ∫ (y : Space), G x y = ∫ (y : Space), ∫ (x : ℝ) in Set.Ioc 0 m, G x y
  rw [setIntegral_eq_zero_of_forall_eq_zero fun t ht => lap_sym hu (pow_pos ht.1 2)] at s
  --> s : 0 = ∫ (y : Space), ∫ (x : ℝ) in Set.Ioc 0 m, G x y
  simp only [← intervalIntegral.integral_of_le hm.le, e] at s
  --> s : 0 = ∫ (y : Space), √π / 2 * (softCoulomb m ‖y - A‖ * lap u y) + 2 * m ^ 3 * (gs (m ^ 2) A y * u y)
  have g := gs_trial (A:=A) (pow_pos hm 2)
  --> g : Trial (gs (m ^ 2) A)
  rw [integral_add (by fun_prop) (by fun_prop), integral_const_mul, integral_const_mul] at s
  --> s : 0 = (√π / 2 * ∫ (a : Space), softCoulomb m ‖a - A‖ * lap u a) + 2 * m ^ 3 * ∫ (a : Space), gs (m ^ 2) A a * u a
  field_simp; /-> ⊢ (∫ (x : Space), softCoulomb m ‖x - A‖ * lap u x) * √π = -(4 * m ^ 3 * ∫ (x : Space), gs (m ^ 2) A x * u x) -/ linarith
lemma green_id (hu : Test u) (A : Space) : ∫ x, 1/‖x-A‖ * lap u x = -4*π*u A := …  -- left out, as it's proved elsewhere
lemma green_le (hu : Trial u) (hf : Trial f) {c : ℝ} (hc : 0<c) :
    2*ip f u ≤ c*(∫ x, gradSq u x) + 1/(4*π*c) * ∫ x, ∫ y, f x*f y/‖x-y‖ := by
  obtain ⟨F,hF⟩ := hu.exists_approximates
  --> F : ℕ → Space → ℝ;  hF : Approximates F u
  refine le_of_tendsto_of_tendsto' ((hF.value.integral_mul hf.weight).const_mul 2) ((hF.gradSq.integral.const_mul c).add_const _) fun n => ?_
  --> n : ℕ  ⊢ 2 * ∫ (x : Space), f x * F n x ≤ (c * ∫ (x : Space), gradSq (F n) x) + …
  have hv := hF.test n; generalize F n = v at *
  --> v : Space → ℝ;  hv : Test v  ⊢ 2 * ∫ (x : Space), f x * v x ≤ (c * ∫ (x : Space), gradSq v x) + …
  have e (k : ℝ) (x) : ∫ y, k*(-c*lap v y)/‖x-y‖ = 4*π*c*(k*v x) := by
    rw [show 4*π*c*(k*v x) = -c*k*(-4*π*v x) by ring, ← green_id hv, ← integral_const_mul]
    --> ⊢ ∫ (y : Space), k * (-c * lap v y) / ‖x - y‖ = ∫ (a : Space), -c * k * (1 / ‖a - x‖ * lap v a)
    congr 1; ext y; rw [norm_sub_rev]; /-> y : Space  ⊢ k * (-c * lap v y) / ‖y - x‖ = -c * k * (1 / ‖y - x‖ * lap v y) -/ ring
  have t := coulomb_tangent_le hf.rapid (hv.lap.rapid.const_mul (-c))
  --> t : (2 * ∫ (x : Space) (y : Space), f x * (-c * lap v y) / ‖x - y‖) - ∫ (x : Space) (y : Space), -c * lap v x * (-c * lap v y) / ‖x - y‖ ≤ ∫ (x : Space) (y : Space), f x * f y / ‖x - y‖
  simp only [e, integral_const_mul] at t
  --> t : 2 * (4 * π * c * ∫ (a : Space), f a * v a) - 4 * π * c * ∫ (a : Space), -c * lap v a * v a ≤ …
  have p : ∫ x, -c*lap v x*v x = c*∫ x, gradSq v x := by
    simp only [mul_assoc, integral_const_mul, mul_comm (lap v _), lap_parts hv (hv.smooth.of_le (by simp)), gradSq, sq]
    --> ⊢ -c * -∑ k, ∫ (x : Space), pd (unit k) v x * pd (unit k) v x = c * ∫ (x : Space), ∑ x_1, pd (unit x_1) v x * pd (unit x_1) v x
    rw [integral_finsetSum _ fun _ _ => by fun_prop]; /-> ⊢ … = c * ∑ i, ∫ (a : Space), pd (unit i) v a * pd (unit i) v a -/ ring
  rw [p] at t
  --> t : … - 4 * π * c * (c * ∫ (x : Space), gradSq v x) ≤ …
  rw [← sub_le_iff_le_add', one_div, le_inv_mul_iff₀ (by positivity)]; /-> ⊢ 4 * π * c * ((2 * ∫ (x : Space), f x * v x) - c * ∫ (x : Space), gradSq v x) ≤ … -/ linarith
lemma poinc (hu : Trial u) (h : 0<a) : ∫ x, gs a A x*u x^2 ≤ ip (gs a A) u^2/vol a + (∫ x, gs a A x*gradSq u x)/(2*a) := by
  have p := gaussian_poincare h A 1 hu
  --> p : (2 * a * ↑1 * ∫ (x : Space), rexp (-a * ‖x - A‖ ^ 2) * u x ^ 2) - ∑ m ∈ shellsBelow 1, 2 * a * (↑1 - ↑(m 0) - ↑(m 1) - ↑(m 2)) * (∫ (x : Space), oscillatorState (fun x => a) A m x * rexp (-(a / 2) * ‖x - A‖ ^ 2) * u x) ^ 2 ≤ ∫ (x : Space), rexp (-a * ‖x - A‖ ^ 2) * gradSq u x
  have e (x) : oscillatorState (fun _ => a) A ![0,0,0] x * exp (-(a/2)*‖x-A‖^2) = √√(a/π)^3*gs a A x := by
    have : gs a A x = exp (-(a/2)*(x 0-A 0)^2)*exp (-(a/2)*(x 1-A 1)^2)*exp (-(a/2)*(x 2-A 2)^2)*exp (-(a/2)*‖x-A‖^2) := by
      simp only [gs, ← exp_add, nsq]; congr 1; simp; /-> ⊢ -(a * ((x.ofLp 0 - A.ofLp 0) ^ 2 + (x.ofLp 1 - A.ofLp 1) ^ 2 + (x.ofLp 2 - A.ofLp 2) ^ 2)) = -(a / 2 * (x.ofLp 0 - A.ofLp 0) ^ 2) + -(a / 2 * (x.ofLp 1 - A.ofLp 1) ^ 2) + -(a / 2 * (x.ofLp 2 - A.ofLp 2) ^ 2) + -(a / 2 * ((x.ofLp 0 - A.ofLp 0) ^ 2 + (x.ofLp 1 - A.ofLp 1) ^ 2 + (x.ofLp 2 - A.ofLp 2) ^ 2)) -/ ring
    rw [this]; simp [oscillatorState, oscillatorMode, Fin.prod_univ_three]; /-> ⊢ √√(a / π) * rexp (-(a / 2 * (x.ofLp 0 - A.ofLp 0) ^ 2)) * (√√(a / π) * rexp (-(a / 2 * (x.ofLp 1 - A.ofLp 1) ^ 2))) * (√√(a / π) * rexp (-(a / 2 * (x.ofLp 2 - A.ofLp 2) ^ 2))) * rexp (-(a / 2 * ‖x - A‖ ^ 2)) = √√(a / π) ^ 3 * (rexp (-(a / 2 * (x.ofLp 0 - A.ofLp 0) ^ 2)) * rexp (-(a / 2 * (x.ofLp 1 - A.ofLp 1) ^ 2)) * rexp (-(a / 2 * (x.ofLp 2 - A.ofLp 2) ^ 2)) * rexp (-(a / 2 * ‖x - A‖ ^ 2))) -/ ring
  --> e : ∀ (x : Space), oscillatorState (fun x => a) A ![0, 0, 0] x * rexp (-(a / 2) * ‖x - A‖ ^ 2) = √√(a / π) ^ 3 * gs a A x
  simp only [sum_shellsBelow, sum_range_one, Nat.sub_zero, e] at p
  --> p : … - 2 * a * (↑1 - ↑(![0, 0, 0] 0) - ↑(![0, 0, 0] 1) - ↑(![0, 0, 0] 2)) * (∫ (x : Space), √√(a / π) ^ 3 * gs a A x * u x) ^ 2 ≤ …
  have v : (√√(a/π)^3)^2 = (vol a)⁻¹ := by rw [pow_right_comm, sq_sqrt (sqrt_nonneg _), vol_eq h, ← inv_pow, ← sqrt_inv, inv_div]
  simp only [mul_assoc (_^3), integral_const_mul, mul_pow, v] at p
  --> p : … - … * ((vol a)⁻¹ * (∫ (a_1 : Space), gs a A a_1 * u a_1) ^ 2) ≤ …
  change 2*a*((1:ℕ):ℝ)*(∫ x, gs a A x*u x^2) - _*(_*ip (gs a A) u^2) ≤ ∫ x, gs a A x*gradSq u x at p
  --> p : (2 * a * ↑1 * ∫ (x : Space), gs a A x * u x ^ 2) - … * ((vol a)⁻¹ * ip (gs a A) u ^ 2) ≤ ∫ (x : Space), gs a A x * gradSq u x
  rw [← sub_le_iff_le_add', le_div_iff₀ (by positivity)]
  --> ⊢ ((∫ (x : Space), gs a A x * u x ^ 2) - ip (gs a A) u ^ 2 / vol a) * (2 * a) ≤ ∫ (x : Space), gs a A x * gradSq u x
  simp at p; rw [div_eq_mul_inv]; /-> p : 2 * a * ∫ (x : Space), gs a A x * u x ^ 2 ≤ (∫ (x : Space), gs a A x * gradSq u x) + 2 * a * ((vol a)⁻¹ * ip (gs a A) u ^ 2)  ⊢ ((∫ (x : Space), gs a A x * u x ^ 2) - ip (gs a A) u ^ 2 * (vol a)⁻¹) * (2 * a) ≤ … -/ linarith
end W
end
end

-- Module Lin
section
noncomputable section
namespace W
open QM Numerics Real Finset
lemma scat {n P : ℕ} (e : ℕ → ℕ) (c f : ℕ → ℝ) (h : ∀ p<P, e p<n) :
    ∑ j ∈ range n, (∑ p ∈ range P, if e p = j then c p else 0)*f j = ∑ p ∈ range P, c p*f (e p) := by
  simp only [sum_mul]; rw [sum_comm]; exact sc fun p hp => by simp [h p hp]
lemma dls {n i} (h : i<n) (f : ℕ → ℝ) : ∑ j ∈ range n, dl i j*f j = f i := by simp [dl,h]
lemma cut {N n} (h : N ≤ n) (c f : ℕ → ℝ) : ∑ j ∈ range n, (if j<N then c j else 0)*f j = ∑ j ∈ range N, c j*f j := by
  obtain ⟨d,rfl⟩ := Nat.exists_eq_add_of_le h
  rw [sum_range_add, sc (n:=N) (g:=fun j => c j*f j) fun j hj => by rw [if_pos hj]]; simp
lemma dom_id (n y) : Dom n y dl (∑ i ∈ range n, y i^2) := fun t => by
  --> ⊢ 2 * ∑ i ∈ range n, t i * y i ≤ ∑ i ∈ range n, y i ^ 2 + quad n dl t
  rw [quad_eq, mul_sum, ← sum_add_distrib]; /-> ⊢ ∑ i ∈ range n, 2 * (t i * y i) ≤ ∑ x ∈ range n, (y x ^ 2 + t x * ∑ j ∈ range n, dl x j * t j) -/ exact sle fun i hi => by rw [dls hi]; /-> i : ℕ;  hi : i < n  ⊢ 2 * (t i * y i) ≤ y i ^ 2 + t i * t i -/ linarith [sq_nonneg (t i-y i)]
lemma dom_ip {f : ℕ → Space → ℝ} {u d} (n) (h : ∀ i, Trial (f i)) (hu : Trial u) (hd : 0<d) :
    Dom n (fun i => ip (f i) u) (fun i j => 1/d*ip (f i) (f j)) (d*ip u u) := fun t => by
  --> ⊢ 2 * ∑ i ∈ range n, t i * (fun i => ip (f i) u) i ≤ d * ip u u + quad n (fun i j => 1 / d * ip (f i) (f j)) t
  rw [quad_mul, ← ip_quad h, ← ip_lc h hu]
  --> ⊢ 2 * ip (lc n t f) u ≤ d * ip u u + 1 / d * ip (lc n t f) (lc n t f)
  have := lc_trial (n:=n) (c:=t) h; generalize lc n t f = w at *
  --> w : Space → ℝ;  this : Trial w  ⊢ 2 * ip w u ≤ d * ip u u + 1 / d * ip w w
  simp only [ip, ← integral_const_mul]; rw [← integral_add (by fun_prop) (by fun_prop)]
  --> ⊢ ∫ (a : Space), 2 * (w a * u a) ≤ ∫ (a : Space), d * (u a * u a) + 1 / d * (w a * w a)
  refine integral_mono (by fun_prop) (by fun_prop) fun x => ?_
  --> x : Space  ⊢ 2 * (w x * u x) ≤ d * (u x * u x) + 1 / d * (w x * w x)
  dsimp only; field_simp; /-> ⊢ 2 * w x * u x * d ≤ u x ^ 2 * d ^ 2 + w x ^ 2 -/ linarith [sq_nonneg (w x-d*u x)]
lemma dom_cou {f : ℕ → Space → ℝ} {u d} (n) (h : ∀ i, Trial (f i)) (hu : Trial u) (hd : 0<d) :
    Dom n (fun i => ip (f i) u) (fun i j => 1/(4*π*d)*∫ x, ∫ y, f i x*f j y/‖x-y‖) (d*∫ x, gradSq u x) := fun t => by
  --> ⊢ 2 * ∑ i ∈ range n, t i * (fun i => ip (f i) u) i ≤ (d * ∫ (x : Space), gradSq u x) + quad n (fun i j => 1 / (4 * π * d) * ∫ (x : Space) (y : Space), f i x * f j y / ‖x - y‖) t
  rw [quad_mul, ← ip_lc h hu]; refine (green_le hu (lc_trial h) hd).trans_eq ?_
  --> ⊢ (d * ∫ (x : Space), gradSq u x) + 1 / (4 * π * d) * ∫ (x : Space) (y : Space), lc n t f x * lc n t f y / ‖x - y‖ = (d * ∫ (x : Space), gradSq u x) + 1 / (4 * π * d) * quad n (fun i j => …) t
  simp only [lc]; rw [repulsion_sum_sum _ _ _ _ (fun i _ => (h i).rapid) (fun i _ => (h i).rapid), quad_eq]
  --> ⊢ (d * ∫ (x : Space), gradSq u x) + 1 / (4 * π * d) * ∑ i ∈ range n, t i * ∑ j ∈ range n, t j * … = (d * ∫ (x : Space), gradSq u x) + 1 / (4 * π * d) * ∑ i ∈ range n, t i * ∑ j ∈ range n, (∫ (x : Space) (y : Space), f i x * f j y / ‖x - y‖) * t j
  congr 2; /-> ⊢ ∑ i ∈ range n, t i * ∑ j ∈ range n, t j * ∫ (x : Space) (y : Space), f i x * f j y / ‖x - y‖ = ∑ i ∈ range n, t i * ∑ j ∈ range n, (∫ (x : Space) (y : Space), f i x * f j y / ‖x - y‖) * t j -/ exact sc fun i _ => congrArg _ (sc fun j _ => mul_comm _ _)
lemma dom_diag {n y G E} {e : ℕ → ℝ} (h : Dom n y G E) (p : psd n fun i j => (if i=j then e i else 0)-G i j) :
    ∑ i ∈ range n, y i^2/e i ≤ E := by
  have a := h fun i => y i/e i; have b := quad_le p fun i => y i/e i
  --> a : 2 * ∑ i ∈ range n, y i / e i * y i ≤ E + quad n G fun i => y i / e i
  --> b : (quad n G fun i => y i / e i) ≤ quad n (fun i j => if i = j then e i else 0) fun i => y i / e i
  rw [quad_diagonal, sc (g:=fun i => y i^2/e i) fun i _ => by by_cases z : e i=0; simp [z]; field_simp] at b
  --> b : (quad n G fun i => y i / e i) ≤ ∑ i ∈ range n, y i ^ 2 / e i
  rw [sc (g:=fun i => y i^2/e i) fun i _ => by ring] at a; /-> a : 2 * ∑ i ∈ range n, y i ^ 2 / e i ≤ E + quad n G fun i => y i / e i -/ linarith
lemma ip_add {f g u} (a : Trial f) (b : Trial g) (c : Trial u) : ip (fun x => f x+g x) u = ip f u+ip g u := by
  simp only [ip, add_mul]; exact integral_add (by fun_prop) (by fun_prop)
def BB (V : Space → ℝ) (κ : ℝ) (m : ℕ) (ρ : ℕ → Space → ℝ) (f u : Space → ℝ) := form₁ V f u+κ*ip f u+∑ k ∈ range m, ip f (ρ k)*ip (ρ k) u
lemma dom_BB {V κ m ρ u} {f : ℕ → Space → ℝ} (n) (hV : Weight V) (hρ : ∀ k, Trial (ρ k)) (h : ∀ i, Trial (f i)) (hu : Trial u)
    (p : ∀ u, Trial u → 0 ≤ BB V κ m ρ u u) : Dom n (fun i => BB V κ m ρ (f i) u) (fun i j => BB V κ m ρ (f i) (f j)) (BB V κ m ρ u u) := fun t => by
  --> ⊢ 2 * ∑ i ∈ range n, t i * (fun i => BB V κ m ρ (f i) u) i ≤ BB V κ m ρ u u + quad n (fun i j => BB V κ m ρ (f i) (f j)) t
  have s (f g) : BB V κ m ρ f g = BB V κ m ρ g f := by
    unfold BB; rw [form₁_comm, ip_comm f g]; congr 1; /-> ⊢ ∑ k ∈ range m, ip f (ρ k) * ip (ρ k) g = ∑ k ∈ range m, ip g (ρ k) * ip (ρ k) f -/ exact sc fun k _ => by rw [ip_comm f, ip_comm g, mul_comm]
  have a {f g u} (a : Trial f) (b : Trial g) (c : Trial u) : BB V κ m ρ (fun x => f x+g x) u = BB V κ m ρ f u+BB V κ m ρ g u := by
    simp only [BB, form₁_add hV a b c, ip_add a b c, ip_add a b (hρ _), add_mul, sum_add_distrib]; /-> ⊢ form₁ V f u + form₁ V g u + κ * (ip f u + ip g u) + (∑ x ∈ range m, ip f (ρ x) * ip (ρ x) u + ∑ x ∈ range m, ip g (ρ x) * ip (ρ x) u) = form₁ V f u + κ * ip f u + ∑ x ∈ range m, ip f (ρ x) * ip (ρ x) u + (form₁ V g u + κ * ip g u + ∑ x ∈ range m, ip g (ρ x) * ip (ρ x) u) -/ ring
  have l (t) {u} (c : Trial u) : BB V κ m ρ (lc n t f) u = ∑ i ∈ range n, t i*BB V κ m ρ (f i) u := by
    simp only [BB, ip_lc h c, ip_lc h (hρ _), mul_add, sum_add_distrib]; rw [swp, mul_sum]; congr 2
    --> ⊢ form₁ V (lc n t f) u = ∑ x ∈ range n, t x * form₁ V (f x) u
    · exact form₁_sum hV _ _ (fun i _ => h i) c
    --> ⊢ ∑ i ∈ range n, κ * (t i * ip (f i) u) = ∑ x ∈ range n, t x * (κ * ip (f x) u)
    · exact sc fun _ _ => by ring
  have w := lc_trial (n:=n) (c:=fun i => -t i) h
  --> w : Trial (lc n (fun i => -t i) f)
  have k := p _ (hu.add w)
  --> k : 0 ≤ BB V κ m ρ (fun x => u x + lc n (fun i => -t i) f x) fun x => u x + lc n (fun i => -t i) f x
  rw [a hu w (hu.add w), s u, s (lc _ _ _), a hu w hu, a hu w w, s u (lc _ _ _), l _ hu, l _ w] at k
  --> k : 0 ≤ BB V κ m ρ u u + ∑ i ∈ range n, -t i * BB V κ m ρ (f i) u + (∑ i ∈ range n, -t i * BB V κ m ρ (f i) u + ∑ i ∈ range n, -t i * BB V κ m ρ (f i) (lc n (fun i => -t i) f))
  have e (i) : BB V κ m ρ (f i) (lc n (fun i => -t i) f) = -∑ j ∈ range n, BB V κ m ρ (f i) (f j)*t j := by
    rw [s, l _ (h i), ← sum_neg_distrib]; /-> ⊢ ∑ i_1 ∈ range n, -t i_1 * BB V κ m ρ (f i_1) (f i) = ∑ x ∈ range n, -(BB V κ m ρ (f i) (f x) * t x) -/ exact sc fun j _ => by rw [s]; /-> j : ℕ;  x✝ : j < n  ⊢ -t j * BB V κ m ρ (f i) (f j) = -(BB V κ m ρ (f i) (f j) * t j) -/ ring
  simp only [e, neg_mul, mul_neg, neg_neg, sum_neg_distrib] at k
  --> k : 0 ≤ BB V κ m ρ u u + -∑ x ∈ range n, t x * BB V κ m ρ (f x) u + (-∑ x ∈ range n, t x * BB V κ m ρ (f x) u + ∑ x ∈ range n, t x * ∑ j ∈ range n, BB V κ m ρ (f x) (f j) * t j)
  rw [quad_eq]; /-> ⊢ … ≤ BB V κ m ρ u u + ∑ i ∈ range n, t i * ∑ j ∈ range n, BB V κ m ρ (f i) (f j) * t j -/ linarith
lemma qsplit (m M c : ℕ) (X : ℕ → ℕ → ℕ → ℝ) (f : ℕ → ℕ → ℝ) :
    ∑ k ∈ range (m+(5*M+c)), ∑ l ∈ range (m+(5*M+c)), (if k < m ∨ l < m then 0 else if k-m<5*M ∧ l-m<5*M then (if (k-m)/M = (l-m)/M then X ((k-m)/M) ((k-m)%M) ((l-m)%M) else 0) else dl k l)*f k l =
    ∑ A ∈ range 5, ∑ p ∈ range M, ∑ q ∈ range M, X A p q*f (m+(A*M+p)) (m+(A*M+q)) + ∑ k ∈ range c, f (m+(5*M+k)) (m+(5*M+k)) := by
  rw [sum_range_add, sum_eq_zero fun k hk => by simp [mem_range.1 hk], zero_add, sum_range_add]
  congr 1
  --> ⊢ ∑ x ∈ range (5 * M), ∑ l ∈ range (m + (5 * M + c)), (if m + x < m ∨ l < m then 0 else if m + x - m < 5 * M ∧ l - m < 5 * M then if (m + x - m) / M = (l - m) / M then X ((m + x - m) / M) ((m + x - m) % M) ((l - m) % M) else 0 else dl (m + x) l) * f (m + x) l = …
  · rw [← sum_range_div_mod 5 M]; refine sc fun k hk => ?_
    --> k : ℕ;  hk : k < 5 * M
    --> ⊢ ∑ l ∈ range (m + (5 * M + c)), (if m + k < m ∨ l < m then 0 else if m + k - m < 5 * M ∧ l - m < 5 * M then if (m + k - m) / M = (l - m) / M then X ((m + k - m) / M) ((m + k - m) % M) ((l - m) % M) else 0 else dl (m + k) l) * f (m + k) l = ∑ q ∈ range M, X (k / M) (k % M) q * f (m + (k / M * M + k % M)) (m + (k / M * M + q))
    rw [sum_range_add, sum_eq_zero fun k hk => by simp [mem_range.1 hk], zero_add, sum_range_add, sum_eq_zero (s:=range c) fun l _ => by simp [dl]; omega, add_zero]
    --> ⊢ ∑ x ∈ range (5 * M), (if m + k < m ∨ m + x < m then 0 else if m + k - m < 5 * M ∧ m + x - m < 5 * M then if (m + k - m) / M = (m + x - m) / M then X ((m + k - m) / M) ((m + k - m) % M) ((m + x - m) % M) else 0 else dl (m + k) (m + x)) * f (m + k) (m + x) = …
    have lt : k/M<5 := Nat.div_lt_of_lt_mul (by linarith)
    refine .trans (sc fun l hl => ?_) ((sum_range_div_mod 5 M fun B q => if k/M=B then X (k/M) (k%M) q*f (m+k) (m+(B*M+q)) else 0).trans ?_)
    --> l : ℕ;  hl : l < 5 * M
    --> ⊢ (if m + k < m ∨ m + l < m then 0 else if m + k - m < 5 * M ∧ m + l - m < 5 * M then if (m + k - m) / M = (m + l - m) / M then X ((m + k - m) / M) ((m + k - m) % M) ((m + l - m) % M) else 0 else dl (m + k) (m + l)) * f (m + k) (m + l) = if k / M = l / M then X (k / M) (k % M) (l % M) * f (m + k) (m + (l / M * M + l % M)) else 0
    · simp [hk, hl, Nat.div_add_mod']
    --> ⊢ (∑ i ∈ range 5, ∑ j ∈ range M, if k / M = i then X (k / M) (k % M) j * f (m + k) (m + (i * M + j)) else 0) = …
    · simp [lt, Nat.div_add_mod']
  --> ⊢ ∑ x ∈ range c, ∑ l ∈ range (m + (5 * M + c)), (if m + (5 * M + x) < m ∨ l < m then 0 else if m + (5 * M + x) - m < 5 * M ∧ l - m < 5 * M then if (m + (5 * M + x) - m) / M = (l - m) / M then X ((m + (5 * M + x) - m) / M) ((m + (5 * M + x) - m) % M) ((l - m) % M) else 0 else dl (m + (5 * M + x)) l) * f (m + (5 * M + x)) l = …
  · refine sc fun k hk => ?_
    --> k : ℕ;  hk : k < c
    --> ⊢ ∑ l ∈ range (m + (5 * M + c)), (if m + (5 * M + k) < m ∨ l < m then 0 else if m + (5 * M + k) - m < 5 * M ∧ l - m < 5 * M then if (m + (5 * M + k) - m) / M = (l - m) / M then X ((m + (5 * M + k) - m) / M) ((m + (5 * M + k) - m) % M) ((l - m) % M) else 0 else dl (m + (5 * M + k)) l) * f (m + (5 * M + k)) l = …
    rw [sum_range_add, sum_eq_zero fun k hk => by simp [mem_range.1 hk], zero_add]; /-> ⊢ ∑ x ∈ range (5 * M + c), (if m + (5 * M + k) < m ∨ m + x < m then 0 else if m + (5 * M + k) - m < 5 * M ∧ m + x - m < 5 * M then if (m + (5 * M + k) - m) / M = (m + x - m) / M then X ((m + (5 * M + k) - m) / M) ((m + (5 * M + k) - m) % M) ((m + x - m) % M) else 0 else dl (m + (5 * M + k)) (m + x)) * f (m + (5 * M + k)) (m + x) = … -/ simp [dl, hk]
section
variable {n : ℕ} {c a : ℕ → ℝ} {X : ℕ → ℕ → ℝ} {x : Space}
lemma tree2 {N : ℕ} {P : ℕ → Prop} {lo hi : ℕ → ℕ → ℝ} {ch ax : ℕ → ℕ} {B : ℝ} (ha : ∀ j, 0<a j)
    (h : (∀ i<N, (ch i = 0 ∧ P i) ∨ (i<ch i ∧ ch i+1<N ∧ ax i<3 ∧ lo (ch i+1) (ax i) ≤ hi (ch i) (ax i) ∧
      ∀ k<3, lo (ch i) k ≤ lo i k ∧ hi i k ≤ hi (ch i+1) k ∧ (k = ax i ∨ hi i k ≤ hi (ch i) k ∧ lo (ch i+1) k ≤ lo i k))))
    (hP : ∀ i, P i → ∀ x, Ins (lo i) (hi i) x → B ≤ lc n c (fun j => gs (a j) (pt (X j))) x)
    (h0 : 0<N) (hr : ∀ k<3, lo 0 k ≤ -128 ∧ 128 ≤ hi 0 k)
    (hf : B ≤ ∑ j ∈ range n, cFar (c j) (a j) (128-√(X j 0^2+X j 1^2+X j 2^2))) (x) : B ≤ lc n c (fun j => gs (a j) (pt (X j))) x := …  -- left out, as it's much like another proof
lemma two {lo hi L H : ℕ → ℝ} {m : ℕ} {e : ℕ → ℕ} (ha : ∀ j, 0<a j) (he : ∀ t < m, e t<n) (hb : ∀ k<3, L k ≤ lo k ∧ hi k ≤ H k) (hx : Ins lo hi x) :
    leaf n (fun j => c j*(1-((∑ t ∈ range m, if e t = j then 1 else 0 : ℕ) : ℝ))) a X L H + leaf m (fun t => c (e t)) (fun t => a (e t)) (fun t => X (e t)) lo hi ≤ lc n c (fun j => gs (a j) (pt (X j))) x := by
  refine (add_le_add (leaf_le (x:=x) ha fun k => ⟨(hb k k.2).1.trans (hx k).1, (hx k).2.trans (hb k k.2).2⟩) (leaf_le (fun t => ha (e t)) hx)).trans_eq ?_
  --> ⊢ lc n … (fun j => gs (a j) (pt (X j))) x + lc m (fun t => c (e t)) (fun j => gs (a (e j)) (pt (X (e j)))) x = …
  simp only [lc, Nat.cast_sum, mul_sub, sub_mul, mul_one, sum_sub_distrib, mul_sum, sum_mul]
  --> ⊢ ∑ x_1 ∈ range n, c x_1 * gs (a x_1) (pt (X x_1)) x - ∑ x_1 ∈ range n, ∑ i ∈ range m, c x_1 * ↑(if e i = x_1 then 1 else 0) * gs (a x_1) (pt (X x_1)) x + ∑ x_1 ∈ range m, c (e x_1) * gs (a (e x_1)) (pt (X (e x_1))) x = ∑ x_1 ∈ range n, c x_1 * gs (a x_1) (pt (X x_1)) x
  rw [sum_comm, sc (n:=m) (g:=fun t => c (e t)*gs (a (e t)) (pt (X (e t))) x) fun t ht => by simp [he t ht]]; /-> ⊢ … - ∑ i ∈ range m, c (e i) * gs (a (e i)) (pt (X (e i))) x + … = … -/ ring
end
end W
end
end

-- Module Oa
def Oa.Facts : Prop :=
  (((0 : ℝ) < Numerics.«Oadel») ∧ ((Numerics.«Oaeta» < (1 : ℝ)) ∧ (∀ «j» : ℕ, «j» < Numerics.«Oan» → (((0 : ℝ) ≤ (Numerics.«Oapc» «j»)) ∧ (((0 : ℝ) < (Numerics.«Oaee» «j»)) ∧ (((Numerics.«Oapc» «j») * (Numerics.«Oaee» «j»)) ≤ (Numerics.«vol» (Numerics.«Oaa» «j»)))))))) ∧
  (∀ … (the rest restates the numerics in Lean)
section
noncomputable section
namespace W.NOa
open QM Numerics Real Finset
def g (p : ℕ) := gs (Oaa p) (pt (OaX p))
def tt (p : ℕ) := tg (Oaa p) (pt (OaX p))
lemma ap (p) : 0<Oaa p := pos_pos _
lemma ap2 (p q) : 0<Oap p q := add_pos (ap p) (ap q)
@[fun_prop] lemma gT (p) : Trial (g p) := gs_trial (ap p)
@[fun_prop] lemma tT (p) : Trial (tt p) := tg_trial (ap p)
lemma De (p q) : OaD p q = ‖pt (OaX p)-pt (OaX q)‖^2 := dd_eq ..
lemma bb (p q x) : g p x*g q x = Oak p q*gs (Oap p q) (pt (OaM p q)) x := by
  rw [g, g, gs_mul (ap2 p q), Oak, De]; /-> ⊢ ek (Oaa p) (Oaa q) (‖pt (OaX p) - pt (OaX q)‖ ^ 2) * gs (Oaa p + Oaa q) (md (Oaa p) (Oaa q) (pt (OaX p)) (pt (OaX q))) x = ek (Oaa p) (Oaa q) (‖pt (OaX p) - pt (OaX q)‖ ^ 2) * gs (Oap p q) (pt (OaM p q)) x -/ rfl
def V := lc OanV Oavc fun v => g (Oan3+v)
@[fun_prop] lemma VT : Trial V := lc_trial fun _ => gT _
def ρ (k : ℕ) := lc OaN (OaCd k) g
lemma ρT (k) : Trial (ρ k) := lc_trial gT
variable {u : Space → ℝ}
lemma st1 (h : Oa.Facts) (u) (hu : Trial u) : 0 ≤ BB V Oakap Oam ρ u u := by
  obtain ⟨⟨-,he,hp⟩,-,t1,t2,ps,-⟩ := h
  --> he : Oaeta < 1;  hp : ∀ j < Oan, 0 ≤ Oapc j ∧ 0 < Oaee j ∧ Oapc j * Oaee j ≤ vol (Oaa j)
  --> t2 : ∀ s < 2, 0 < Oadim (5 + s) ∧ (∀ k < 3, Oalo s 0 k ≤ -128 ∧ 128 ≤ Oahi s 0 k) ∧ Oatb s ≤ ∑ j ∈ range Oan, cFar (Oac s j) (Oaa j) (128 - √(OaX j 0 ^ 2 + OaX j 1 ^ 2 + OaX j 2 ^ 2))
  --> ps : psd Oan fun i j => (if i = j then Oaee i else 0) - (OaH i j + ∑ k ∈ range Oam, if OaL i k = 0 then 0 else OaL i k * OaCH j k)
  have T (s) (hs : s<2) (x) : Oatb s ≤ lc Oan (Oac s) g x :=
    tree2 (n:=Oan) (c:=Oac s) (X:=OaX) (lo:=Oalo s) (hi:=Oahi s) (ch:=Oach s) (ax:=Oaax s) ap (t1 s hs) (fun i p x hx => p.2.2.trans (two (c:=Oac s) (X:=OaX) ap p.1 p.2.1 hx)) (t2 s hs).1 (t2 s hs).2.1 (t2 s hs).2.2 x
  have I (s) (hs : s<2) {w : Space → ℝ} (r : Rapid w) (z : ∀ x, 0 ≤ w x) : Oatb s*∫ x, w x ≤ ∑ j ∈ range Oan, Oac s j*∫ x, g j x*w x := by
    rw [← isum _ fun _ _ => by fun_prop, ← integral_const_mul]
    --> ⊢ ∫ (a : Space), Oatb s * w a ≤ ∫ (x : Space), ∑ i ∈ range Oan, Oac s i * (g i x * w x)
    refine integral_mono (by fun_prop) (by fun_prop) fun x => ?_
    --> x : Space  ⊢ Oatb s * w x ≤ ∑ i ∈ range Oan, Oac s i * (g i x * w x)
    simpa only [lc, sum_mul, mul_assoc] using mul_le_mul_of_nonneg_right (T s hs x) (z x)
  have i0 := I 0 two_pos (hu.rapid.pow 2) fun x => sq_nonneg _
  --> i0 : Oatb 0 * ∫ (x : Space), u x ^ 2 ≤ ∑ j ∈ range Oan, Oac 0 j * ∫ (x : Space), g j x * u x ^ 2
  have i1 := I 1 one_lt_two (Rapid.gradSq hu) fun x => by unfold gradSq; /-> x : Space  ⊢ 0 ≤ ∑ k, pd (unit k) u x ^ 2 -/ positivity
  --> i1 : Oatb 1 * ∫ (x : Space), gradSq u x ≤ ∑ j ∈ range Oan, Oac 1 j * ∫ (x : Space), g j x * gradSq u x
  simp only [Oac, Oatb, if_true, one_ne_zero, if_false, add_mul, sum_add_distrib, neg_mul, sum_neg_distrib] at i0 i1
  --> i0 : -(Oakap * ∫ (x : Space), u x ^ 2) ≤ (∑ x ∈ range Oan, Oapc x * ∫ (x_1 : Space), g x x_1 * u x_1 ^ 2) + ∑ x ∈ range Oan, (∑ v ∈ range OanV, if Oan3 + v = x then Oavc v else 0) * ∫ (x_1 : Space), g x x_1 * u x_1 ^ 2
  --> i1 : -(Oaeta * ∫ (x : Space), gradSq u x) ≤ -∑ x ∈ range Oan, Oapc x / Oaa x * ∫ (x_1 : Space), g x x_1 * gradSq u x_1
  rw [scat (fun v => Oan3+v) _ _ fun p _ => by unfold Oan; omega] at i0
  --> i0 : -(Oakap * ∫ (x : Space), u x ^ 2) ≤ … + ∑ p ∈ range OanV, Oavc p * ∫ (x : Space), g (Oan3 + p) x * u x ^ 2
  have v : ∫ x, V x*u x^2 = ∑ p ∈ range OanV, Oavc p*∫ x, g (Oan3+p) x*u x^2 := by
    simp only [V, lc, sum_mul, mul_assoc]; /-> ⊢ ∫ (x : Space), ∑ x_1 ∈ range OanV, Oavc x_1 * (g (Oan3 + x_1) x * u x ^ 2) = … -/ exact isum _ fun _ _ => by fun_prop
  have p : ∑ j ∈ range Oan, Oapc j*∫ x, g j x*u x^2 ≤ ∑ j ∈ range Oan, ip (g j) u^2/Oaee j + (∑ j ∈ range Oan, Oapc j/Oaa j*∫ x, g j x*gradSq u x)/2 := by
    rw [sum_div, ← sum_add_distrib]; refine sle fun j hj => ?_
    --> j : ℕ;  hj : j < Oan
    --> ⊢ … ≤ ip (g j) u ^ 2 / Oaee j + (Oapc j / Oaa j * ∫ (x : Space), g j x * gradSq u x) / 2
    obtain ⟨a,b,c⟩ := hp j hj
    --> a : 0 ≤ Oapc j;  b : 0 < Oaee j;  c : Oapc j * Oaee j ≤ vol (Oaa j)
    refine (mul_le_mul_of_nonneg_left (poinc hu (ap j)) a).trans ?_
    --> ⊢ Oapc j * (ip (gs (Oaa j) (pt (OaX j))) u ^ 2 / vol (Oaa j) + (∫ (x : Space), gs (Oaa j) (pt (OaX j)) x * gradSq u x) / (2 * Oaa j)) ≤ …
    rw [mul_add, ← g]; refine add_le_add ?_ (le_of_eq (by ring))
    --> ⊢ Oapc j * (ip (g j) u ^ 2 / vol (Oaa j)) ≤ ip (g j) u ^ 2 / Oaee j
    rw [← mul_div_assoc, div_le_div_iff₀ (vol_pos (ap j)) b]; /-> ⊢ Oapc j * ip (g j) u ^ 2 * Oaee j ≤ ip (g j) u ^ 2 * vol (Oaa j) -/ linarith [mul_le_mul_of_nonneg_left c (sq_nonneg (ip (g j) u))]
  have d := (dom_cou Oan gT hu (show 0<(1-Oaeta)/2 by linarith)).congr (H:=OaG) (fun _ _ => rfl) fun i _ j _ => by rw [OaG, De, ← gs_cou (ap i) (ap j)]; /-> i : ℕ;  x✝¹ : i < Oan;  j : ℕ;  x✝ : j < Oan  ⊢ 1 / (4 * π * ((1 - Oaeta) / 2)) * ∫ (x : Space) (y : Space), g i x * g j y / ‖x - y‖ = 1 / (4 * π * ((1 - Oaeta) / 2)) * ∫ (x : Space) (y : Space), gs (Oaa i) (pt (OaX i)) x * gs (Oaa j) (pt (OaX j)) y / ‖x - y‖ -/ rfl
  --> d : Dom Oan (fun x => ip (g x) u) OaG ((1 - Oaeta) / 2 * ∫ (x : Space), gradSq u x)
  have e {i} (hi : i<Oan) (f : ℕ → ℝ) : ∑ j ∈ range Oan, (dl i j-∑ k ∈ range Oam, OaL i k*(if j<OaN then OaCd k j else 0))*f j = f i-∑ k ∈ range Oam, OaL i k*∑ p ∈ range OaN, OaCd k p*f p := by
    simp only [sub_mul, sum_sub_distrib]; rw [dls hi, swp]; /-> ⊢ f i - ∑ i_1 ∈ range Oam, OaL i i_1 * ∑ j ∈ range Oan, (if j < OaN then OaCd i_1 j else 0) * f j = … -/ simp only [cut (show OaN ≤ Oan by unfold Oan Oan3; /-> ⊢ OaN ≤ OaN + 5 * PP + OanV + Oadim 2 -/ omega)]
  have k := dom_diag (((d.map Oan fun i j => dl i j-∑ k ∈ range Oam, OaL i k*(if j<OaN then OaCd k j else 0)).add ((dom_id Oam fun k => ip (ρ k) u).map Oan OaL)).congr (z:=fun j => ip (g j) u)
    (fun i hi => by simp only [e hi, ρ, ip_lc gT hu]; ring) (fun i hi j hj => by
      --> i : ℕ;  hi : i < Oan;  j : ℕ;  hj : j < Oan
      --> ⊢ ∑ i_1 ∈ range Oan, (dl i i_1 - ∑ k ∈ range Oam, OaL i k * if i_1 < OaN then OaCd k i_1 else 0) * ∑ j_1 ∈ range Oan, (dl j j_1 - ∑ k ∈ range Oam, OaL j k * if j_1 < OaN then OaCd k j_1 else 0) * OaG i_1 j_1 + ∑ i_1 ∈ range Oam, OaL i i_1 * ∑ j_1 ∈ range Oam, OaL j j_1 * dl i_1 j_1 = OaH i j + ∑ k ∈ range Oam, if OaL i k = 0 then 0 else OaL i k * OaCH j k
      simp only [e hi, e hj, OaCH, OaHt, OaH, OaGC, zm]
      rw [sub_add_eq_add_sub, add_sub_assoc, ← sum_sub_distrib]; congr 1
      --> ⊢ ∑ x ∈ range Oam, (OaL i x * ∑ j_1 ∈ range Oam, OaL j j_1 * dl x j_1 - OaL i x * ∑ p ∈ range OaN, OaCd x p * (OaG p j - ∑ k ∈ range Oam, OaL j k * ∑ p_1 ∈ range OaN, OaCd k p_1 * OaG p p_1)) = ∑ x ∈ range Oam, OaL i x * (OaL j x - ∑ x_1 ∈ range OaN, OaCd x x_1 * (OaG x_1 j - ∑ k ∈ range Oam, OaL j k * ∑ p ∈ range OaN, OaCd k p * OaG x_1 p))
      refine sc fun k hk => ?_
      --> k : ℕ;  hk : k < Oam
      --> ⊢ OaL i k * ∑ j_1 ∈ range Oam, OaL j j_1 * dl k j_1 - OaL i k * ∑ p ∈ range OaN, OaCd k p * … = OaL i k * (OaL j k - ∑ x ∈ range OaN, OaCd k x * (OaG x j - ∑ k ∈ range Oam, OaL j k * ∑ p ∈ range OaN, OaCd k p * OaG x p))
      rw [show ∑ l ∈ range Oam, OaL j l*dl k l = OaL j k by simp [dl, hk]]; ring)) ps
  --> k : ∑ i ∈ range Oan, ip (g i) u ^ 2 / Oaee i ≤ ((1 - Oaeta) / 2 * ∫ (x : Space), gradSq u x) + ∑ i ∈ range Oam, ip (ρ i) u ^ 2
  rw [BB, form₁_self VT.weight hu]; simp only [ip_comm u (ρ _), ← sq]
  --> ⊢ 0 ≤ ((∫ (x : Space), gradSq u x) / 2 + ∫ (x : Space), V x * u x ^ 2) + Oakap * ip u u + ∑ x ∈ range Oam, ip (ρ x) u ^ 2
  rw [show ip u u = ∫ x, u x^2 by simp only [ip, sq]]; /-> ⊢ 0 ≤ (… + Oakap * ∫ (x : Space), u x ^ 2) + ∑ x ∈ range Oam, ip (ρ x) u ^ 2 -/ linarith
def vg (j : ℕ) (x : Space) := V x*g j x
lemma vT (j) : Trial (vg j) := by unfold vg; /-> ⊢ Trial fun x => V x * g j x -/ fun_prop
def hg (j : ℕ) (x : Space) := tt j x+vg j x
lemma hT (j) : Trial (hg j) := (tT j).add (vT j)
lemma ipv (j) (hu : Trial u) : ip (vg j) u = ∑ v ∈ range OanV, Oavc v*(Oak (Oan3+v) j*∫ x, u x*gs (Oap (Oan3+v) j) (pt (OaM (Oan3+v) j)) x) := by
  simp only [ip, vg, V, lc, sum_mul, mul_assoc]; rw [isum _ fun _ _ => by fun_prop]
  --> ⊢ ∑ i ∈ range OanV, Oavc i * ∫ (x : Space), g (Oan3 + i) x * (g j x * u x) = …
  refine sc fun v _ => ?_
  --> v : ℕ;  x✝ : v < OanV  ⊢ Oavc v * ∫ (x : Space), g (Oan3 + v) x * (g j x * u x) = …
  congr 1; rw [← integral_const_mul]; congr 1; ext x; rw [← mul_assoc, bb]; /-> x : Space  ⊢ Oak (Oan3 + v) j * … * u x = Oak (Oan3 + v) j * (u x * gs (Oap (Oan3 + v) j) (pt (OaM (Oan3 + v) j)) x) -/ ring
lemma e1 (j i) : ip (hg j) (g i) = Oahg j i := by
  unfold hg; rw [ip_add (tT j) (vT j) (gT i), ipv _ (gT i)]
  --> ⊢ ip (tt j) (g i) + ∑ v ∈ range OanV, Oavc v * (Oak (Oan3 + v) j * ∫ (x : Space), g i x * gs (Oap (Oan3 + v) j) (pt (OaM (Oan3 + v) j)) x) = Oahg j i
  simp only [Oahg, ip, tt, g, tgg (ap _) (ap _), gg (add_pos (ap _) (ap2 _ _)), De, OaD3, dd_pt]
lemma e2 (i j) : ip (vg j) (tt i) = Oatv i j := by
  rw [ipv _ (tT i)]; /-> ⊢ ∑ v ∈ range OanV, Oavc v * (Oak (Oan3 + v) j * ∫ (x : Space), tt i x * gs (Oap (Oan3 + v) j) (pt (OaM (Oan3 + v) j)) x) = Oatv i j -/ simp only [Oatv, tt, tgg (ap _) (ap2 _ _), OaD3, dd_pt]
lemma k01 (i j) : 0<Oak i j ∧ Oak i j ≤ 1 := ⟨exp_pos _, by
  --> ⊢ Oak i j ≤ 1
  have := ap i; have := ap j
  --> this✝ : 0 < Oaa i;  this : 0 < Oaa j
  rw [Oak, ek, De, exp_le_one_iff, neg_mul, neg_nonpos]; /-> ⊢ 0 ≤ Oaa i * Oaa j / (Oaa i + Oaa j) * ‖pt (OaX i) - pt (OaX j)‖ ^ 2 -/ positivity⟩
lemma scr {a b x s p c : ℝ} (ha : 0<a ∧ a ≤ 1) (hb : 0<b ∧ b ≤ 1) (hx : 0 ≤ x) (hp : 0<p) (hs : p ≤ s) :
    |a*(c*b*(exp (-x)/(s*√s))) - (if a<Oasm then 0 else a*if b<Oasm then 0 else c*b*if Oacut<x then 0 else exp (-x)/(s*√s))| ≤ |c| *(Oasm/(p*√p)) := by
  have m : 0<Oasm := exp_pos _
  have s0 := hp.trans_le hs
  --> s0 : 0 < s
  obtain ⟨a0,a1⟩ := ha; obtain ⟨b0,b1⟩ := hb
  --> a0 : 0 < a;  a1 : a ≤ 1;  b0 : 0 < b;  b1 : b ≤ 1
  have e1 : exp (-x) ≤ 1 := by simpa
  have k (h : a*b*exp (-x) ≤ Oasm) : |a*(c*b*(exp (-x)/(s*√s)))| ≤ |c| *(Oasm/(p*√p)) := by
    rw [show a*(c*b*(exp (-x)/(s*√s))) = c*(a*b*exp (-x)/(s*√s)) by ring, abs_mul, abs_of_pos (a:=_/_) (by positivity)]
    --> ⊢ |c| * (a * b * rexp (-x) / (s * √s)) ≤ |c| * (Oasm / (p * √p))
    gcongr
  split_ifs with h h h <;> simp only [mul_zero, sub_zero, sub_self, abs_zero]
  --> h : a < Oasm  ⊢ |a * (c * b * (rexp (-x) / (s * √s)))| ≤ |c| * (Oasm / (p * √p))
  · exact k (le_of_le_of_eq (b:=Oasm*1*1) (by gcongr) (by ring))
  --> h✝ : ¬a < Oasm;  h : b < Oasm  ⊢ |a * (c * b * (rexp (-x) / (s * √s)))| ≤ |c| * (Oasm / (p * √p))
  · exact k (le_of_le_of_eq (b:=1*Oasm*1) (by gcongr) (by ring))
  --> h✝¹ : ¬a < Oasm;  h✝ : ¬b < Oasm;  h : Oacut < x
  --> ⊢ |a * (c * b * (rexp (-x) / (s * √s)))| ≤ |c| * (Oasm / (p * √p))
  · exact k (le_of_le_of_eq (b:=1*1*exp (-Oacut)) (by gcongr) (by simp [Oasm]))
  --> h✝¹ : ¬a < Oasm;  h✝ : ¬b < Oasm;  h : ¬Oacut < x  ⊢ 0 ≤ |c| * (Oasm / (p * √p))
  · positivity
lemma e3 {i j} (h : ¬ i<j) : |ip (hg i) (hg j) - Oahh i j| ≤ Oaerr := by
  have a {u} (hu : Trial u) (i) : ip (hg i) u = _ := ip_add (tT i) (vT i) hu
  --> a : ∀ {u : Space → ℝ}, Trial u → ∀ (i : ℕ), ip (hg i) u = ip (tt i) u + ip (vg i) u
  rw [a (hT j), ip_comm, ip_comm (vg i), a (tT i), a (vT i), ip_comm (tt j), ip_comm (tt j), e2, e2, Oahh, if_neg h, ← add_assoc]
  --> ⊢ |ip (tt i) (tt j) + Oatv i j + Oatv j i + ip (vg j) (vg i) - (kin2 (Oaa i) (Oaa j) (OaD i j) + Oatv i j + Oatv j i + π * √π * if Oak i j < Oasm then 0 else Oak i j * ∑ v ∈ range OanV, ∑ w ∈ range (v + 1), if Oak (Oan3 + v) (Oan3 + w) < Oasm then 0 else Oawc v w * Oao4 i j (Oan3 + v) (Oan3 + w))| ≤ Oaerr
  rw [show ip (tt i) (tt j) = kin2 (Oaa i) (Oaa j) (OaD i j) by rw [De, ← tgtg (ap i) (ap j)]; rfl, add_sub_add_left_eq_sub]
  --> ⊢ |ip (vg j) (vg i) - …| ≤ Oaerr
  have v (x) : V x*V x = ∑ v ∈ range OanV, ∑ w ∈ range (v+1), Oawc v w*gs (Oap (Oan3+v) (Oan3+w)) (pt (OaM (Oan3+v) (Oan3+w))) x := by
    rw [V, lc, sum_mul_sum, ← tri _ _ fun _ _ => mul_comm _ _]
    --> ⊢ ∑ i ∈ range OanV, ∑ j ∈ range (i + 1), tw i j * (Oavc i * g (Oan3 + i) x * (Oavc j * g (Oan3 + j) x)) = …
    refine sc fun v _ => sc fun w _ => ?_
    --> v : ℕ;  x✝¹ : v < OanV;  w : ℕ;  x✝ : w < v + 1
    --> ⊢ tw v w * (Oavc v * g (Oan3 + v) x * (Oavc w * g (Oan3 + w) x)) = …
    rw [mul_mul_mul_comm, bb, Oawc]; /-> ⊢ tw v w * (Oavc v * Oavc w * (Oak (Oan3 + v) (Oan3 + w) * …)) = tw v w * (Oavc v * Oavc w * Oak (Oan3 + v) (Oan3 + w)) * gs (Oap (Oan3 + v) (Oan3 + w)) (pt (OaM (Oan3 + v) (Oan3 + w))) x -/ ring
  have e (x) : vg j x*vg i x = V x*V x*(Oak i j*gs (Oap i j) (pt (OaM i j)) x) := by rw [← bb, vg, vg]; /-> ⊢ V x * g j x * (V x * g i x) = V x * V x * (g i x * g j x) -/ ring
  have t (v w) := gs_trial (A:=pt (OaM v w)) (ap2 v w)
  --> t : ∀ (v w : ℕ), Trial (gs (Oap v w) (pt (OaM v w)))
  have z : ∀ (P : Prop) [Decidable P] (a : ℝ), (if P then 0 else a) = (if P then 0 else 1)*a := by intro P _ a; /-> P : Prop;  a : ℝ -/ simp
  rw [z]; simp only [ip, e, v, sum_mul, mul_sum, Oaerr]
  have I (v w) (c d : ℝ) : Integrable fun x => c*gs (Oap v w) (pt (OaM v w)) x*(d*gs (Oap i j) (pt (OaM i j)) x) :=
    (((t v w).rapid.const_mul c).mul_slow ((t i j).rapid.const_mul d).slow).integrable
  rw [integral_finsetSum _ fun _ _ => integrable_finsetSum _ fun _ _ => I .., ← sum_sub_distrib]; refine (abs_sum_le_sum_abs _ _).trans (sle fun v _ => ?_)
  --> v : ℕ;  x✝ : v < OanV  ⊢ (long)
  rw [integral_finsetSum _ fun _ _ => I .., ← sum_sub_distrib]; refine (abs_sum_le_sum_abs _ _).trans (sle fun w _ => ?_)
  --> w : ℕ;  x✝ : w < v + 1
  --> ⊢ |(∫ (a : Space), Oawc v w * gs (Oap (Oan3 + v) (Oan3 + w)) (pt (OaM (Oan3 + v) (Oan3 + w))) a * (Oak i j * gs (Oap i j) (pt (OaM i j)) a)) - π * √π * ((if Oak i j < Oasm then 0 else 1) * (Oak i j * …))| ≤ π * √π * (|tw v w * (Oavc v * Oavc w)| * (Oasm / (Oap (Oan3 + v) (Oan3 + w) * √(Oap (Oan3 + v) (Oan3 + w)))))
  have r (a b c d : ℝ) : a*b*(c*d) = a*c*(d*b) := by ring
  rw [integral_congr_ae (.of_forall fun x => r _ _ _ _), ← z]
  --> ⊢ |(∫ (a : Space), Oawc v w * Oak i j * (gs (Oap i j) (pt (OaM i j)) a * …)) - π * √π * if Oak i j < Oasm then 0 else Oak i j * …| ≤ …
  rw [integral_const_mul, gg (add_pos (ap2 _ _) (ap2 _ _))]
  --> ⊢ |Oawc v w * Oak i j * ov (Oap i j) (Oap (Oan3 + v) (Oan3 + w)) (‖pt (OaM i j) - pt (OaM (Oan3 + v) (Oan3 + w))‖ ^ 2) - …| ≤ …
  have p1 := ap2 i j; have p2 := ap2 (Oan3+v) (Oan3+w)
  --> p1 : 0 < Oap i j;  p2 : 0 < Oap (Oan3 + v) (Oan3 + w)
  have pp : 0 ≤ π*√π := by positivity
  refine le_of_eq_of_le ?_ (mul_le_mul_of_nonneg_left (scr (x:=Oap i j*Oap (Oan3+v) (Oan3+w)/(Oap i j+Oap (Oan3+v) (Oan3+w))*‖pt (OaM i j)-pt (OaM (Oan3+v) (Oan3+w))‖^2) (k01 i j) (k01 (Oan3+v) (Oan3+w)) (by positivity) p2 (le_add_of_nonneg_left p1.le)) pp)
  have ab (y : ℝ) : π*√π*|y| = |π*√π*y| := by rw [abs_mul, abs_of_nonneg pp]
  rw [ab, mul_sub]; congr 2
  --> ⊢ … = π * √π * (Oak i j * (tw v w * (Oavc v * Oavc w) * Oak (Oan3 + v) (Oan3 + w) * (rexp (-(Oap i j * Oap (Oan3 + v) (Oan3 + w) / (Oap i j + Oap (Oan3 + v) (Oan3 + w)) * ‖pt (OaM i j) - pt (OaM (Oan3 + v) (Oan3 + w))‖ ^ 2)) / ((Oap i j + Oap (Oan3 + v) (Oan3 + w)) * √(Oap i j + Oap (Oan3 + v) (Oan3 + w))))))
  · simp only [Oawc, ov, ek, vol, sqrt_div pi_pos.le, ← div_div, neg_mul]; /-> ⊢ tw v w * (Oavc v * Oavc w * Oak (Oan3 + v) (Oan3 + w)) * Oak i j * (… * (π / … * (√π / …))) = π * √π * (Oak i j * (tw v w * (Oavc v * Oavc w) * Oak (Oan3 + v) (Oan3 + w) * (rexp (-(Oap i j * Oap (Oan3 + v) (Oan3 + w) / (Oap i j + Oap (Oan3 + v) (Oan3 + w)) * ‖pt (OaM i j) - pt (OaM (Oan3 + v) (Oan3 + w))‖ ^ 2)) / (Oap i j + Oap (Oan3 + v) (Oan3 + w)) / √(Oap i j + Oap (Oan3 + v) (Oan3 + w))))) -/ ring
  · simp only [Oao4, dd_pt, Oawc, mul_assoc (tw v w)]
def ξ (b : ℕ) := if b<Oan3 then g b else hg (b-Oan3)
lemma ξT (b) : Trial (ξ b) := by unfold ξ; split_ifs; /-> h✝ : b < Oan3  ⊢ Trial (g b) -/ exacts [gT _, hT _]
lemma Se {i j} (h : i<Oan3 ∨ j<Oan3) : ip (ξ i) (ξ j) = OaS i j := by
  unfold ξ OaS; split_ifs
  --> h✝¹ : i < Oan3;  h✝ : j < Oan3  ⊢ ip (g i) (g j) = ov (Oaa i) (Oaa j) (OaD i j)
  · rw [De]; /-> ⊢ ip (g i) (g j) = ov (Oaa i) (Oaa j) (‖pt (OaX i) - pt (OaX j)‖ ^ 2) -/ exact gg (ap2 i j)
  --> h✝¹ : i < Oan3;  h✝ : ¬j < Oan3  ⊢ ip (g i) (hg (j - Oan3)) = Oahg (j - Oan3) i
  · rw [ip_comm, e1]
  --> h✝¹ : ¬i < Oan3;  h✝ : j < Oan3  ⊢ ip (hg (i - Oan3)) (g j) = Oahg (i - Oan3) j
  · exact e1 ..
  --> h✝² : ¬i < Oan3;  h✝¹ : ¬j < Oan3;  h✝ : i < j
  --> ⊢ ip (hg (i - Oan3)) (hg (j - Oan3)) = Oahh (j - Oan3) (i - Oan3) + dl i j * (↑OaN * Oaerr)
  all_goals omega
lemma Se' {j} (h : j<OaN) (i) : ip (ξ i) (ξ j) = OaS i j := Se (.inr (by unfold Oan3; /-> ⊢ j < OaN + 5 * PP -/ omega))
lemma Sq (t) : quad Oan2 (fun i j => ip (ξ i) (ξ j)) t ≤ quad Oan2 OaS t := by
  rw [← sub_nonneg, ← quad_sub, quad, Oan2, sum_range_add, sum_eq_zero fun i hi => by simp [Se (.inl (mem_range.1 hi))], zero_add]
  --> ⊢ 0 ≤ ∑ x ∈ range OaN, ∑ j ∈ range (Oan3 + OaN), t (Oan3 + x) * (OaS (Oan3 + x) j - ip (ξ (Oan3 + x)) (ξ j)) * t j
  have k (i j) : dl i j*(OaN*Oaerr*t (Oan3+j)^2)-Oaerr/2*t (Oan3+i)^2-Oaerr/2*t (Oan3+j)^2 ≤ t (Oan3+i)*(OaS (Oan3+i) (Oan3+j)-ip (ξ (Oan3+i)) (ξ (Oan3+j)))*t (Oan3+j) := by
    have e : |ip (hg i) (hg j)-(if i<j then Oahh j i else Oahh i j)| ≤ Oaerr := by
      split_ifs with c
      --> c : i < j  ⊢ |ip (hg i) (hg j) - Oahh j i| ≤ Oaerr
      · rw [ip_comm]; /-> ⊢ |ip (hg j) (hg i) - Oahh j i| ≤ Oaerr -/ exact e3 (by omega)
      --> c : ¬i < j  ⊢ |ip (hg i) (hg j) - Oahh i j| ≤ Oaerr
      · exact e3 c
    have d : dl (Oan3+i) (Oan3+j)*(t (Oan3+i)*t (Oan3+j)) = dl i j*t (Oan3+j)^2 := by by_cases c : i=j <;> simp [dl,c,sq]
    simp only [OaS, ξ, Nat.not_lt.2 (Nat.le_add_right _ _), if_false, Nat.add_sub_cancel_left, Nat.add_lt_add_iff_left]
    --> ⊢ … ≤ t (Oan3 + i) * ((if i < j then Oahh j i else Oahh i j) + dl (Oan3 + i) (Oan3 + j) * (↑OaN * Oaerr) - ip (hg i) (hg j)) * t (Oan3 + j)
    rw [abs_le] at e
    --> e : (-Oaerr ≤ …) ∧ (ip (hg i) (hg j) - if i < j then Oahh j i else Oahh i j) ≤ Oaerr
    linarith [mul_le_mul_of_nonneg_right e.1 (sq_nonneg (t (Oan3+i)-t (Oan3+j))), mul_le_mul_of_nonneg_right e.2 (sq_nonneg (t (Oan3+i)+t (Oan3+j))), congrArg (·*(OaN*Oaerr)) d]
  refine le_of_eq_of_le ?_ ((sle (n:=OaN) fun i _ => sle (n:=OaN) fun j _ => k i j).trans_eq (sc fun i _ => ?_))
  --> ⊢ 0 = ∑ i ∈ range OaN, ∑ i_1 ∈ range OaN, (dl i i_1 * (↑OaN * Oaerr * t (Oan3 + i_1) ^ 2) - Oaerr / 2 * t (Oan3 + i) ^ 2 - Oaerr / 2 * t (Oan3 + i_1) ^ 2)
  · simp only [sum_sub_distrib]; rw [sc fun i hi => dls hi fun j => OaN*Oaerr*t (Oan3+j)^2]
    --> ⊢ 0 = ∑ i ∈ range OaN, ↑OaN * Oaerr * t (Oan3 + i) ^ 2 - ∑ x ∈ range OaN, ∑ x_1 ∈ range OaN, Oaerr / 2 * t (Oan3 + x) ^ 2 - ∑ x ∈ range OaN, ∑ x ∈ range OaN, Oaerr / 2 * t (Oan3 + x) ^ 2
    simp only [sum_const, card_range, nsmul_eq_mul, ← mul_sum]; /-> ⊢ 0 = ↑OaN * Oaerr * ∑ i ∈ range OaN, t (Oan3 + i) ^ 2 - ↑OaN * (Oaerr / 2 * ∑ i ∈ range OaN, t (Oan3 + i) ^ 2) - ↑OaN * (Oaerr / 2 * ∑ i ∈ range OaN, t (Oan3 + i) ^ 2) -/ ring
  --> i : ℕ;  x✝ : i < OaN
  --> ⊢ ∑ i_1 ∈ range OaN, t (Oan3 + i) * (OaS (Oan3 + i) (Oan3 + i_1) - ip (ξ (Oan3 + i)) (ξ (Oan3 + i_1))) * t (Oan3 + i_1) = ∑ j ∈ range (Oan3 + OaN), t (Oan3 + i) * (OaS (Oan3 + i) j - ip (ξ (Oan3 + i)) (ξ j)) * t j
  · rw [sum_range_add, sum_eq_zero (s:=range Oan3) fun j hj => by simp [Se (.inr (mem_range.1 hj))], zero_add]
lemma ξg {a} (h : a<OaN) : ξ a = g a := if_pos (by unfold Oan3; /-> ⊢ a < OaN + 5 * PP -/ omega)
def F (k : ℕ) := lc Oan2 (OaC k) ξ
lemma FT (k) : Trial (F k) := lc_trial ξT
lemma Fρ {k} (h : k<Oam) : ρ k = F k := by
  ext x; simp only [F, lc, OaC, if_pos h]; rw [cut (by unfold Oan2; omega)]; /-> x : Space  ⊢ ρ k x = ∑ j ∈ range OaN, OaCd k j * ξ j x -/ exact sc fun a ha => by rw [ξg ha]
lemma Fh (h : Oa.Facts) {A a} (hA : A<5) (ha : a<MM) : F (Oam+(A*MM+a)) = hf A a := by
  have l : A*MM+a<5*MM := by nlinarith
  have d : (A*MM+a)/MM = A := Nat.div_eq_of_lt_le (by omega) (by linarith)
  have b {p} (hp : p<PP) : OaN+(A*PP+p)<Oan3 := by unfold Oan3; /-> ⊢ OaN + (A * PP + p) < OaN + 5 * PP -/ nlinarith
  ext x; simp only [F, lc, OaC, Nat.add_sub_cancel_left, if_pos l, if_neg (Nat.not_lt.2 (Nat.le_add_right _ _)), d, Nat.mul_add_mod_of_lt ha]
  --> x : Space
  --> ⊢ ∑ x_1 ∈ range Oan2, (∑ x ∈ range PP, if OaN + (A * PP + x) = x_1 then pC A a x else 0) * ξ x_1 x = hf A a x
  rw [scat (n:=Oan2) (fun p => OaN+(A*PP+p)) _ _ fun p hp => (b hp).trans_le (Nat.le_add_right _ _)]
  --> ⊢ ∑ p ∈ range PP, pC A a p * ξ (OaN + (A * PP + p)) x = hf A a x
  refine sc fun p hp => ?_
  --> p : ℕ;  hp : p < PP  ⊢ pC A a p * ξ (OaN + (A * PP + p)) x = pC A a p * lb A p x
  obtain ⟨u,v,w⟩ := h.2.1 A hA p hp
  --> u : 0.9 < Oaa0 (OaN + (A * PP + p));  v : Oaa0 (OaN + (A * PP + p)) = pa0 A p
  --> w : ∀ k < 3, OaX (OaN + (A * PP + p)) k = pX A p k
  rw [ξ, if_pos (b hp), g, lb, Oaa, pa, ← v, Numerics.pos, max_eq_left u.le, max_eq_left (le_trans (by norm_num [small]) u.le), pt, pt, w 0 (by omega), w 1 (by omega), w 2 (by omega)]
lemma st2 (h : Oa.Facts) (hu : Trial u) : quad OaK OaQ (fun k => ip (F k) u) ≤ form₁ V u u+(Oakap+Oadel)*∫ x, u x^2 := by
  have T {a u} (ha : a<OaN) (hu : Trial u) : BB V Oakap Oam ρ (g a) u = ∑ b ∈ range Oan2, OaT a b*ip (ξ b) u := by
    simp only [OaT, add_mul, sum_add_distrib, mul_assoc, ← mul_sum]
    --> ⊢ BB V Oakap Oam ρ (g a) u = ∑ x ∈ range Oan2, dl (Oan3 + a) x * ip (ξ x) u + Oakap * ∑ i ∈ range Oan2, dl a i * ip (ξ i) u + ∑ x ∈ range Oan2, (∑ k ∈ range Oam, OaO a k * OaC k x) * ip (ξ x) u
    rw [dls (by unfold Oan2; omega), dls (by unfold Oan2; omega), swp, BB, ξg ha]
    --> ⊢ form₁ V (g a) u + Oakap * ip (g a) u + ∑ k ∈ range Oam, ip (g a) (ρ k) * ip (ρ k) u = ip (ξ (Oan3 + a)) u + Oakap * ip (g a) u + ∑ i ∈ range Oam, OaO a i * ∑ j ∈ range Oan2, OaC i j * ip (ξ j) u
    congr 1
    --> ⊢ form₁ V (g a) u + Oakap * ip (g a) u = ip (ξ (Oan3 + a)) u + Oakap * ip (g a) u
    · congr 1; rw [ξ, if_neg (by omega), Nat.add_sub_cancel_left]; /-> ⊢ form₁ V (g a) u = ip (hg a) u -/ exact form_gs VT.weight (ap a) hu
    --> ⊢ ∑ k ∈ range Oam, ip (g a) (ρ k) * ip (ρ k) u = ∑ i ∈ range Oam, OaO a i * ∑ j ∈ range Oan2, OaC i j * ip (ξ j) u
    refine sc fun k hk => ?_
    --> k : ℕ;  hk : k < Oam
    --> ⊢ ip (g a) (ρ k) * ip (ρ k) u = OaO a k * ∑ j ∈ range Oan2, OaC k j * ip (ξ j) u
    rw [Fρ hk, ip_comm, F, ← ξg ha, ip_lc ξT hu, ip_lc ξT (ξT a)]; /-> ⊢ (∑ i ∈ range Oan2, OaC k i * ip (ξ i) (ξ a)) * ∑ i ∈ range Oan2, OaC k i * ip (ξ i) u = … -/ simp only [Se' ha, OaO]
  have a := (dom_BB OaN VT.weight ρT gT hu (st1 h)).congr (H:=OaA) (fun a ha => T ha hu) fun a ha c hc => by rw [T ha (gT c), ← ξg hc]; /-> a : ℕ;  ha : a < OaN;  c : ℕ;  hc : c < OaN  ⊢ ∑ b ∈ range Oan2, OaT a b * ip (ξ b) (ξ c) = OaA a c -/ simp only [Se' hc, OaA]
  --> a : Dom OaN (fun a => ∑ b ∈ range Oan2, OaT a b * ip (ξ b) u) OaA (BB V Oakap Oam ρ u u)
  have b : Dom Oan2 (fun i => ip (ξ i) u) OaSd (Oadel*ip u u) := fun t => (dom_ip Oan2 ξT hu h.1.1 t).trans (by
    --> t : ℕ → ℝ
    --> ⊢ Oadel * ip u u + quad Oan2 (fun i j => 1 / Oadel * ip (ξ i) (ξ j)) t ≤ Oadel * ip u u + quad Oan2 OaSd t
    unfold OaSd; rw [quad_mul, quad_mul]; /-> ⊢ Oadel * ip u u + 1 / Oadel * quad Oan2 (fun i j => ip (ξ i) (ξ j)) t ≤ Oadel * ip u u + 1 / Oadel * quad Oan2 OaS t -/ exact add_le_add le_rfl (mul_le_mul_of_nonneg_left (Sq t) (one_div_pos.2 h.1.1).le))
  have c := dom_le (((a.map OaK OaPh).add (b.map OaK OaR)).congr (z:=fun k => ip (F k) u) (H:=OaG2)
    (fun k _ => by simp only [OaR, sub_mul, sum_sub_distrib, F, ip_lc ξT hu]; rw [swp]; ring) fun _ _ _ _ => rfl) OaL2
  --> c : (quad OaK (fun k l => 2 * OaL2 k l - ∑ i ∈ range OaK, OaL2 k i * ∑ j ∈ range OaK, OaL2 l j * OaG2 i j) fun k => ip (F k) u) ≤ BB V Oakap Oam ρ u u + Oadel * ip u u
  unfold OaQ OaLG; rw [quad_sub, quad_diagonal, cut (by unfold OaK; /-> ⊢ Oam ≤ Oam + (5 * MM + Oadim 4) -/ omega)]
  --> ⊢ (quad OaK (fun k l => 2 * OaL2 k l - ∑ i ∈ range OaK, OaL2 k i * ∑ j ∈ range OaK, OaL2 l j * OaG2 i j) fun k => ip (F k) u) - ∑ j ∈ range Oam, 1 * ip (F j) u ^ 2 ≤ …
  rw [BB, sc (g:=fun k => 1*ip (F k) u^2) fun k hk => by rw [ip_comm u, Fρ hk]; ring, show ip u u = ∫ x, u x^2 by simp only [ip, sq]] at c
  --> c : … ≤ (form₁ V u u + Oakap * ∫ (x : Space), u x ^ 2) + ∑ i ∈ range Oam, 1 * ip (F i) u ^ 2 + Oadel * ∫ (x : Space), u x ^ 2
  linarith
end W.NOa
end
end

-- Module La
def La.Facts : Prop :=
  (∀ «A» : ℕ, «A» < (5 : ℕ) → ((Numerics.psd (Numerics.«MM» * Numerics.«MM») fun «i» «j» : ℕ => (Numerics.«LaYQ» «A» («i» / Numerics.«MM») («i» % Numerics.«MM») («j» / Numerics.«MM») («j» % Numerics.«MM»))) ∧ ((Numerics.psd (Numerics.«MM» * Numerics.«MM») fun «i» «j» : ℕ => … (the rest restates the numerics in Lean)
section
noncomputable section
namespace W.NLa
open QM Numerics Real Finset W.NOa
def va (A : ℕ) (r : ℝ) := -nZ 3.4 A/r+∑ j ∈ range 4, Laq A j*softCoulomb (1/√(Lawe+Law A j)) r
def v (x : Space) := ∑ A ∈ range 11, va A ‖x-RR A‖
@[fun_prop] lemma vW : Weight v := by unfold v va; /-> ⊢ Weight fun x => ∑ A ∈ range 11, (-nZ 3.4 A / ‖x - RR A‖ + ∑ j ∈ range 4, Laq A j * softCoulomb (1 / √(Lawe + Law A j)) ‖x - RR A‖) -/ fun_prop
lemma one (h : La.Facts) (o : Oa.Facts) (u) (hu : Test u) : Lae*∫ x, u x^2 ≤ form₁ v u u+∑ k ∈ range OaK, ∑ l ∈ range OaK, LaZ k l*((∫ y, F k y*u y)*∫ y, F l y*u y) := by
  obtain ⟨-,⟨t0,m0,m1,ep⟩,rad,ps,at',-⟩ := h
  --> t0 : 0 < Lath;  m0 : Lamesh 0 = 0;  m1 : Lamesh 700 = 0;  ep : ∀ A < 11, 0 < Laeps A
  --> rad : ∀ A < 11, ∀ i < 700, LaB A ≤ LaPl A (Lamesh i) (Lamesh (i + 1)) 0 + ∑ k ∈ range 4, min 0 (LaPl A (Lamesh i) (Lamesh (i + 1)) (k + 1))
  --> ps : psd OaK fun k l => LaZ k l + Lath * OaQ k l
  --> at' : ∀ v < OanV, Laat v < 11 ∧ Laat v = Oaat (Oan3 + v)
  have r (A) (hA : A<11) {r} (hr : 0<r) := (((minorant_poles (Laeps A) (-nZ 3.4 A) (.inl (ep A hA))).add (.sum (J:=4) fun j _ => minorant_soft (Laq A j) (1/√(Lawe+Law A j)))).add (.sum (J:=OanV) fun v _ => minorant_gaussian (if Laat v = A then -(Lath*Oavc v) else 0) (ap (Oan3+v)).le)).le (n:=4) (g:=Lamesh) (rad A hA) (by norm_num) m0.ge hr (m0.trans_le hr.le) (.inl m1)
  --> r : ∀ A < 11, ∀ {r : ℝ}, 0 < r → LaB A ≤ Laeps A / r ^ 2 + -nZ 3.4 A / r + ∑ j ∈ range 4, Laq A j * softCoulomb (1 / √(Lawe + Law A j)) r + ∑ j ∈ range OanV, (if Laat j = A then -(Lath * Oavc j) else 0) * rexp (-Oaa (Oan3 + j) * r ^ 2)
  have i : ∫ x, ((∑ A ∈ range 11, LaB A)*u x^2+Lath*(V x*u x^2)) ≤ ∫ x, (v x*u x^2+∑ A ∈ range 11, Laeps A*(1/‖x-RR A‖^2*u x^2)) := by
    refine integral_mono_ae (by fun_prop) (by fun_prop) ?_
    --> ⊢ (fun x => …) ≤ᵐ[volume] fun x => …
    filter_upwards [ae_all_iff.2 fun A => volume.ae_ne (RR A)] with x hx
    --> x : Space;  hx : ∀ (i : ℕ), x ≠ RR i
    --> ⊢ (∑ A ∈ range 11, LaB A) * u x ^ 2 + Lath * (V x * u x ^ 2) ≤ v x * u x ^ 2 + ∑ A ∈ range 11, Laeps A * (1 / ‖x - RR A‖ ^ 2 * u x ^ 2)
    have k := sle fun A hA => r A hA (norm_sub_pos_iff.2 (hx A))
    --> k : ∑ i ∈ range 11, LaB i ≤ ∑ i ∈ range 11, (Laeps i / ‖x - RR i‖ ^ 2 + -nZ 3.4 i / ‖x - RR i‖ + ∑ j ∈ range 4, Laq i j * softCoulomb (1 / √(Lawe + Law i j)) ‖x - RR i‖ + ∑ j ∈ range OanV, (if Laat j = i then -(Lath * Oavc j) else 0) * rexp (-Oaa (Oan3 + j) * ‖x - RR i‖ ^ 2))
    rw [sum_add_distrib, sum_comm (t:=range OanV), sc (n:=OanV) (g:=fun v => -Lath*(Oavc v*g (Oan3+v) x)) fun v hv => by
      --> k : ∑ i ∈ range 11, LaB i ≤ ∑ x_1 ∈ range 11, (Laeps x_1 / ‖x - RR x_1‖ ^ 2 + -nZ 3.4 x_1 / ‖x - RR x_1‖ + ∑ j ∈ range 4, Laq x_1 j * softCoulomb (1 / √(Lawe + Law x_1 j)) ‖x - RR x_1‖) + ∑ y ∈ range OanV, ∑ x_1 ∈ range 11, (if Laat y = x_1 then -(Lath * Oavc y) else 0) * rexp (-Oaa (Oan3 + y) * ‖x - RR x_1‖ ^ 2)
      --> v : ℕ;  hv : v < OanV
      --> ⊢ ∑ x_1 ∈ range 11, (if Laat v = x_1 then -(Lath * Oavc v) else 0) * rexp (-Oaa (Oan3 + v) * ‖x - RR x_1‖ ^ 2) = -Lath * (Oavc v * g (Oan3 + v) x)
      obtain ⟨a,b⟩ := at' v hv
      --> a : Laat v < 11;  b : Laat v = Oaat (Oan3 + v)
      simp only [ite_mul, zero_mul, sum_ite_eq, mem_range, a, if_true, g, gs, pt, OaX, ← b, RR]; ring, ← mul_sum] at k
    --> k : ∑ i ∈ range 11, LaB i ≤ ∑ x_1 ∈ range 11, (Laeps x_1 / ‖x - RR x_1‖ ^ 2 + -nZ 3.4 x_1 / ‖x - RR x_1‖ + ∑ j ∈ range 4, Laq x_1 j * softCoulomb (1 / √(Lawe + Law x_1 j)) ‖x - RR x_1‖) + -Lath * ∑ i ∈ range OanV, Oavc i * g (Oan3 + i) x
    have := mul_le_mul_of_nonneg_right k (sq_nonneg (u x))
    --> this : (∑ i ∈ range 11, LaB i) * u x ^ 2 ≤ (∑ x_1 ∈ range 11, (Laeps x_1 / ‖x - RR x_1‖ ^ 2 + -nZ 3.4 x_1 / ‖x - RR x_1‖ + ∑ j ∈ range 4, Laq x_1 j * softCoulomb (1 / √(Lawe + Law x_1 j)) ‖x - RR x_1‖) + -Lath * ∑ i ∈ range OanV, Oavc i * g (Oan3 + i) x) * u x ^ 2
    simp only [← mul_assoc, ← sum_mul, mul_one_div, v, va, V, lc, sum_add_distrib] at this ⊢; linarith
  rw [integral_add (by fun_prop) (by fun_prop), integral_add (by fun_prop) (by fun_prop), isum _ fun _ _ => by fun_prop, integral_const_mul, integral_const_mul] at i
  --> i : ((∑ A ∈ range 11, LaB A) * ∫ (a : Space), u a ^ 2) + Lath * ∫ (a : Space), V a * u a ^ 2 ≤ (∫ (a : Space), v a * u a ^ 2) + ∑ i ∈ range 11, Laeps i * ∫ (x : Space), 1 / ‖x - RR i‖ ^ 2 * u x ^ 2
  have hd := sle fun A hA => mul_le_mul_of_nonneg_left (hardy hu (RR A)) (ep A hA).le
  --> hd : ∑ i ∈ range 11, Laeps i * ∫ (x : Space), 1 / ‖x - RR i‖ ^ 2 * u x ^ 2 ≤ ∑ i ∈ range 11, Laeps i * (4 * ∫ (x : Space), gradSq u x)
  rw [← sum_mul, show ∑ A ∈ range 11, Laeps A = (1-Lath)/8 by rw [Lath]; ring] at hd
  --> hd : … ≤ (1 - Lath) / 8 * (4 * ∫ (x : Space), gradSq u x)
  have s := mul_le_mul_of_nonneg_left (st2 o hu.trial) t0.le
  --> s : (Lath * quad OaK OaQ fun k => ip (F k) u) ≤ Lath * (form₁ V u u + (Oakap + Oadel) * ∫ (x : Space), u x ^ 2)
  have p := quad_nonneg ps fun k => ip (F k) u
  --> p : 0 ≤ quad OaK (fun k l => LaZ k l + Lath * OaQ k l) fun k => ip (F k) u
  rw [quad_add, quad_mul] at p
  --> p : 0 ≤ (quad OaK LaZ fun k => ip (F k) u) + Lath * quad OaK OaQ fun k => ip (F k) u
  rw [form₁_self VT.weight hu.trial] at s
  --> s : … ≤ Lath * (((∫ (x : Space), gradSq u x) / 2 + ∫ (x : Space), V x * u x ^ 2) + …)
  rw [form₁_self vW hu.trial, Lae, show ∑ k ∈ range OaK, ∑ l ∈ range OaK, LaZ k l*((∫ y, F k y*u y)*∫ y, F l y*u y) = quad OaK LaZ fun k => ip (F k) u from sc fun _ _ => sc fun _ _ => by simp only [ip]; /-> x✝³ : ℕ;  x✝² : x✝³ < OaK;  x✝¹ : ℕ;  x✝ : x✝¹ < OaK  ⊢ LaZ x✝³ x✝¹ * ((∫ (y : Space), F x✝³ y * u y) * ∫ (y : Space), F x✝¹ y * u y) = (∫ (y : Space), F x✝³ y * u y) * LaZ x✝³ x✝¹ * ∫ (y : Space), F x✝¹ y * u y -/ ring]
  --> ⊢ (∑ A ∈ range 11, LaB A - Lath * (Oakap + Oadel)) * ∫ (x : Space), u x ^ 2 ≤ ((∫ (x : Space), gradSq u x) / 2 + ∫ (x : Space), v x * u x ^ 2) + quad OaK LaZ fun k => ip (F k) u
  linarith
lemma ons (x : Config 38) : Lac0+∑ i, v (x i)+∑ i, ∑ j ∈ Iio i, Ws ‖x i-x j‖ ≤ coulomb (nuc 3.4) x+nuclearRepulsion (nuc 3.4) := by
  have o := onsager_clouds x (w:=fun _ => Lawe) (fun _ => by norm_num [Lawe,mu]) (range 11 ×ˢ range 4) (fun a => Laq a.1 a.2) (fun a => RR a.1) (v:=fun a => Law a.1 a.2) fun _ _ => pos_pos _
  --> o : ∑ i, (∑ a ∈ range 11 ×ˢ range 4, Laq a.1 a.2 * softCoulomb (1 / √(Lawe + Law a.1 a.2)) ‖x i - RR a.1‖ - 1 / √(2 * π * Lawe)) - (∑ a ∈ range 11 ×ˢ range 4, ∑ b ∈ range 11 ×ˢ range 4, Laq a.1 a.2 * softCoulomb (1 / √(Law a.1 a.2 + Law b.1 b.2)) ‖RR a.1 - RR b.1‖ * Laq b.1 b.2) / 2 ≤ ∑ i, ∑ j < i, softCoulomb (1 / √(Lawe + Lawe)) ‖x i - x j‖
  have m : 1/√(Lawe+Lawe) = mu := by rw [show Lawe+Lawe = (1/mu)^2 by norm_num [Lawe,mu], sqrt_sq (by norm_num [mu])]; /-> ⊢ 1 / (1 / mu) = mu -/ simp
  have s (A i B j) (y : Space) : soft (1/(Law A i+Law B j)) (‖y‖^2) = softCoulomb (1/√(Law A i+Law B j)) ‖y‖ := by
    rw [soft_eq (a:=1/(Law A i+Law B j)) (one_div_pos.2 (add_pos (pos_pos _) (pos_pos _))).le]; /-> ⊢ softCoulomb √(1 / (Law A i + Law B j)) ‖y‖ = softCoulomb (1 / √(Law A i + Law B j)) ‖y‖ -/ simp
  rw [enn_eq]
  --> ⊢ Lac0 + ∑ i, v (x i) + ∑ i, ∑ j < i, Ws ‖x i - x j‖ ≤ coulomb (nuc 3.4) x + enn 3.4
  simp only [m, sum_product, sum_sub_distrib, sum_const, card_univ, Fintype.card_fin, nsmul_eq_mul, Lac0, Laref, dd_eq, s, v, va, Ws, coulomb, nuc, sum_nucleiOf, RR, sum_add_distrib, neg_div, sum_neg_distrib, Nat.cast_ofNat] at o ⊢
  linarith
lemma low (h : La.Facts) (o : Oa.Facts) (p : Pair.Facts) : LaE ≤ EE 3.4 := by
  refine (regular_molecule _ _ _).le_groundEnergy_iff_states.2 fun ψ ⟨a,b,hP,hn⟩ => ?_
  --> ψ : (Fin 38 → Space) → ℝ;  x✝ : (molecule 38 19 (nuc 3.4)).IsState ψ;  a : ContDiff ℝ (↑⊤) ψ
  --> b : HasCompactSupport ψ;  hP : (molecule 38 19 (nuc 3.4)).Allowed ψ
  --> hn : ∫ (x : Fin 38 → Space), ψ x ^ 2 = 1  ⊢ LaE ≤ (molecule 38 19 (nuc 3.4)).energy ψ
  have hψ : Test ψ := ⟨a,b⟩
  change Pauli 19 ψ at hP
  have l (s) := lift_spin (up:=19) s (by norm_num) hψ vW (fun k _ => (FT k).rapid) (one h o)
  --> l : ∀ (s : ℕ), (↑(spinCount 38 19 s) * Lae * ∫ (x : Config 38), ψ x ^ 2) - ∑ a ∈ range OaK, ∑ b ∈ range OaK, LaZ a b * spinRdm₁ 19 ψ s (F a) (F b) ≤ ∑ i with spin 19 i = s, ((∫ (x : Config 38), gradSqOf i ψ x) / 2 + ∫ (x : Config 38), v (x i) * ψ x ^ 2)
  have z (s) : ∑ k ∈ range OaK, ∑ l ∈ range OaK, LaZ k l*spinRdm₁ 19 ψ s (F k) (F l) ≤ ∑ A ∈ range 5, ∑ p ∈ range MM, ∑ q ∈ range MM, LaXm A p q*spinRdm₁ 19 ψ s (hf A p) (hf A q)+Latr := by
    refine (qsplit Oam MM (Oadim 4) LaXm _).trans_le (add_le_add (sc fun A hA => sc fun p hp => sc fun q hq => by rw [Fh o hA hp, Fh o hA hq]).le (sle fun k _ => ?_))
    --> k : ℕ;  x✝ : k < Oadim 4
    --> ⊢ spinRdm₁ 19 ψ s (F (Oam + (5 * MM + k))) (F (Oam + (5 * MM + k))) ≤ ∑ i ∈ range Oan2, OaC (Oam + (5 * MM + k)) i * ∑ j ∈ range Oan2, OaC (Oam + (5 * MM + k)) j * OaS i j
    refine (spinRdm₁_le s hP hψ.rapid (FT _).rapid).trans ?_
    --> ⊢ (∫ (y : Space), F (Oam + (5 * MM + k)) y ^ 2) * ∫ (x : Config 38), ψ x ^ 2 ≤ …
    rw [hn, mul_one]; simp only [sq]
    --> ⊢ ∫ (y : Space), F (Oam + (5 * MM + k)) y * F (Oam + (5 * MM + k)) y ≤ …
    refine (ip_quad ξT).trans_le ((Sq _).trans_eq ?_)
    --> ⊢ quad Oan2 OaS (OaC (Oam + (5 * MM + k))) = …
    rw [quad_eq]; /-> ⊢ ∑ i ∈ range Oan2, OaC (Oam + (5 * MM + k)) i * ∑ j ∈ range Oan2, OaS i j * OaC (Oam + (5 * MM + k)) j = … -/ simp only [mul_comm (OaS _ _)]
  have l2 := add_spins (l 0) (l 1)
  --> l2 : (↑(spinCount 38 19 0) * Lae * ∫ (x : Config 38), ψ x ^ 2) - ∑ a ∈ range OaK, ∑ b ∈ range OaK, LaZ a b * spinRdm₁ 19 ψ 0 (F a) (F b) + ((↑(spinCount 38 19 1) * Lae * ∫ (x : Config 38), ψ x ^ 2) - ∑ a ∈ range OaK, ∑ b ∈ range OaK, LaZ a b * spinRdm₁ 19 ψ 1 (F a) (F b)) ≤ ∑ i, ((∫ (x : Config 38), gradSqOf i ψ x) / 2 + ∫ (x : Config 38), v (x i) * ψ x ^ 2)
  have s : ∑ A ∈ range 5, (∑ p ∈ range MM, ∑ q ∈ range MM, LaXm A p q*r1 ψ (hf A p) (hf A q)-LaCm A) ≤ _ := (sle fun A hA =>
    sos' hP hψ hn (hf_trial A) (pair_S p hA) (B:=fun p q r s => pB A (p*MM+q) (r*MM+s)) (Q:=LaYQ A) (C:=LaYC A) (X:=LaYX A) (Lav A) (h.1 A hA).1 (h.1 A hA).2.1 (h.1 A hA).2.2.1 (h.1 A hA).2.2.2).trans (pair_lift p hP hψ)
  --> s : ∑ A ∈ range 5, (∑ p ∈ range MM, ∑ q ∈ range MM, LaXm A p q * r1 ψ (hf A p) (hf A q) - LaCm A) ≤ ∑ i, ∑ j < i, ∫ (x : Fin 38 → Space), Ws ‖x i - x j‖ * ψ x ^ 2
  have i1 (i) : Integrable fun x : Config 38 => v (x i)*ψ x^2 := by unfold v va; /-> ⊢ Integrable (fun x => (∑ A ∈ range 11, (-nZ 3.4 A / ‖x i - RR A‖ + ∑ j ∈ range 4, Laq A j * softCoulomb (1 / √(Lawe + Law A j)) ‖x i - RR A‖)) * ψ x ^ 2) volume -/ fun_prop
  have i2 (i j) : Integrable fun x : Config 38 => Ws ‖x i-x j‖*ψ x^2 := by unfold Ws; /-> ⊢ Integrable (fun x => (1 / ‖x i - x j‖ - softCoulomb mu ‖x i - x j‖) * ψ x ^ 2) volume -/ fun_prop
  have i0 : Integrable fun x => Lac0*ψ x^2 := by fun_prop
  have j1 := integrable_finsetSum univ fun i _ => i1 i
  --> j1 : Integrable (fun a => ∑ i, v (a i) * ψ a ^ 2) volume
  have j2 (i) := integrable_finsetSum (Iio i) fun j _ => i2 i j
  --> j2 : ∀ (i : Fin 38), Integrable (fun a => ∑ i_1 < i, Ws ‖a i - a i_1‖ * ψ a ^ 2) volume
  have j3 := integrable_finsetSum univ fun i _ => j2 i
  --> j3 : Integrable (fun a => ∑ i, ∑ i_1 < i, Ws ‖a i - a i_1‖ * ψ a ^ 2) volume
  have w := (regular_molecule 38 19 (nuc 3.4)).weight
  --> w : Weight (molecule 38 19 (nuc 3.4)).potential
  have k := integral_mono ((i0.add j1).add j3) (w.mul_rapid (hψ.rapid.pow 2)).integrable fun x => by
    --> x : Fin 38 → Space
    --> ⊢ (((fun x => Lac0 * ψ x ^ 2) + fun a => ∑ i, v (a i) * ψ a ^ 2) + fun a => ∑ i, ∑ i_1 < i, Ws ‖a i - a i_1‖ * ψ a ^ 2) x ≤ (molecule 38 19 (nuc 3.4)).potential x * ψ x ^ 2
    simpa only [Pi.add_apply, molecule, add_mul, sum_mul] using mul_le_mul_of_nonneg_right (ons x) (sq_nonneg (ψ x))
  --> k : ∫ (x : Fin 38 → Space), (((fun x => Lac0 * ψ x ^ 2) + fun a => ∑ i, v (a i) * ψ a ^ 2) + fun a => ∑ i, ∑ i_1 < i, Ws ‖a i - a i_1‖ * ψ a ^ 2) x ≤ ∫ (x : Fin 38 → Space), (molecule 38 19 (nuc 3.4)).potential x * ψ x ^ 2
  rw [integral_add' (i0.add j1) j3, integral_add' i0 j1, integral_finsetSum _ fun i _ => i1 i, integral_finsetSum _ fun i _ => j2 i, integral_const_mul, hn] at k
  --> k : (Lac0 * 1 + ∑ i, ∫ (a : Config 38), v (a i) * ψ a ^ 2) + ∑ i, ∫ (a : Config 38), … ≤ …
  simp only [integral_finsetSum _ fun j _ => i2 _ j] at k
  --> k : … + ∑ x, ∑ i < x, ∫ (a : Config 38), Ws ‖a x - a i‖ * ψ a ^ 2 ≤ …
  rw [energy_eq w hψ.trial, LaE]
  --> ⊢ 38 * Lae - 2 * Latr - ∑ A ∈ range 5, LaCm A + Lac0 ≤ ∑ i, (∫ (x : Config 38), gradSqOf i ψ x) / (2 * (molecule 38 19 (nuc 3.4)).mass i) + ∫ (x : Fin 38 → Space), (molecule 38 19 (nuc 3.4)).potential x * ψ x ^ 2
  rw [show spinCount 38 19 0 = 19 from rfl, show spinCount 38 19 1 = 19 from rfl, hn] at l2
  --> l2 : ↑19 * Lae * 1 - … + (↑19 * Lae * 1 - …) ≤ …
  simp only [r1, mul_add, sum_add_distrib, sum_sub_distrib, Nat.cast_ofNat, show ∀ i, (molecule 38 19 (nuc 3.4)).mass i = 1 from fun _ => rfl, mul_one] at l2 s ⊢
  --> l2 : 19 * Lae - … + (19 * Lae - …) ≤ ∑ x, (∫ (x_1 : Config 38), gradSqOf x ψ x_1) / 2 + ∑ x, ∫ (x_1 : Config 38), v (x_1 x) * ψ x_1 ^ 2
  --> s : ∑ x ∈ range 5, ∑ x_1 ∈ range MM, ∑ x_2 ∈ range MM, LaXm x x_1 x_2 * spinRdm₁ 19 ψ 0 (hf x x_1) (hf x x_2) + ∑ x ∈ range 5, ∑ x_1 ∈ range MM, ∑ x_2 ∈ range MM, LaXm x x_1 x_2 * spinRdm₁ 19 ψ 1 (hf x x_1) (hf x x_2) - ∑ x ∈ range 5, LaCm x ≤ …
  --> ⊢ … ≤ ∑ x, (∫ (x_1 : Config 38), gradSqOf x ψ x_1) / 2 + …
  linarith [z 0, z 1]
end W.NLa
end
end

-- Module Ob
def Ob.Facts : Prop :=
  (((0 : ℝ) < Numerics.«Obdel») ∧ ((Numerics.«Obeta» < (1 : ℝ)) ∧ (∀ «j» : ℕ, «j» < Numerics.«Obn» → (((0 : ℝ) ≤ (Numerics.«Obpc» «j»)) ∧ (((0 : ℝ) < (Numerics.«Obee» «j»)) ∧ (((Numerics.«Obpc» «j») * (Numerics.«Obee» «j»)) ≤ (Numerics.«vol» (Numerics.«Oba» «j»)))))))) ∧
  (∀ … (the rest restates the numerics in Lean)
section
noncomputable section
namespace W.NOb
open QM Numerics Real Finset
def g (p : ℕ) := gs (Oba p) (pt (ObX p))
def tt (p : ℕ) := tg (Oba p) (pt (ObX p))
lemma ap (p) : 0<Oba p := pos_pos _
lemma ap2 (p q) : 0<Obp p q := add_pos (ap p) (ap q)
@[fun_prop] lemma gT (p) : Trial (g p) := gs_trial (ap p)
@[fun_prop] lemma tT (p) : Trial (tt p) := tg_trial (ap p)
lemma De (p q) : ObD p q = ‖pt (ObX p)-pt (ObX q)‖^2 := dd_eq ..
lemma bb (p q x) : g p x*g q x = Obk p q*gs (Obp p q) (pt (ObM p q)) x := by
  rw [g, g, gs_mul (ap2 p q), Obk, De]; /-> ⊢ ek (Oba p) (Oba q) (‖pt (ObX p) - pt (ObX q)‖ ^ 2) * gs (Oba p + Oba q) (md (Oba p) (Oba q) (pt (ObX p)) (pt (ObX q))) x = ek (Oba p) (Oba q) (‖pt (ObX p) - pt (ObX q)‖ ^ 2) * gs (Obp p q) (pt (ObM p q)) x -/ rfl
def V := lc ObnV Obvc fun v => g (Obn3+v)
@[fun_prop] lemma VT : Trial V := lc_trial fun _ => gT _
def ρ (k : ℕ) := lc ObN (ObCd k) g
lemma ρT (k) : Trial (ρ k) := lc_trial gT
variable {u : Space → ℝ}
lemma st1 (h : Ob.Facts) (u) (hu : Trial u) : 0 ≤ BB V Obkap Obm ρ u u := by
  obtain ⟨⟨-,he,hp⟩,-,t1,t2,ps,-⟩ := h
  --> he : Obeta < 1;  hp : ∀ j < Obn, 0 ≤ Obpc j ∧ 0 < Obee j ∧ Obpc j * Obee j ≤ vol (Oba j)
  --> t2 : ∀ s < 2, 0 < Obdim (5 + s) ∧ (∀ k < 3, Oblo s 0 k ≤ -128 ∧ 128 ≤ Obhi s 0 k) ∧ Obtb s ≤ ∑ j ∈ range Obn, cFar (Obc s j) (Oba j) (128 - √(ObX j 0 ^ 2 + ObX j 1 ^ 2 + ObX j 2 ^ 2))
  --> ps : psd Obn fun i j => (if i = j then Obee i else 0) - (ObH i j + ∑ k ∈ range Obm, if ObL i k = 0 then 0 else ObL i k * ObCH j k)
  have T (s) (hs : s<2) (x) : Obtb s ≤ lc Obn (Obc s) g x :=
    tree2 (n:=Obn) (c:=Obc s) (X:=ObX) (lo:=Oblo s) (hi:=Obhi s) (ch:=Obch s) (ax:=Obax s) ap (t1 s hs) (fun i p x hx => p.2.2.trans (two (c:=Obc s) (X:=ObX) ap p.1 p.2.1 hx)) (t2 s hs).1 (t2 s hs).2.1 (t2 s hs).2.2 x
  have I (s) (hs : s<2) {w : Space → ℝ} (r : Rapid w) (z : ∀ x, 0 ≤ w x) : Obtb s*∫ x, w x ≤ ∑ j ∈ range Obn, Obc s j*∫ x, g j x*w x := by
    rw [← isum _ fun _ _ => by fun_prop, ← integral_const_mul]
    --> ⊢ ∫ (a : Space), Obtb s * w a ≤ ∫ (x : Space), ∑ i ∈ range Obn, Obc s i * (g i x * w x)
    refine integral_mono (by fun_prop) (by fun_prop) fun x => ?_
    --> x : Space  ⊢ Obtb s * w x ≤ ∑ i ∈ range Obn, Obc s i * (g i x * w x)
    simpa only [lc, sum_mul, mul_assoc] using mul_le_mul_of_nonneg_right (T s hs x) (z x)
  have i0 := I 0 two_pos (hu.rapid.pow 2) fun x => sq_nonneg _
  --> i0 : Obtb 0 * ∫ (x : Space), u x ^ 2 ≤ ∑ j ∈ range Obn, Obc 0 j * ∫ (x : Space), g j x * u x ^ 2
  have i1 := I 1 one_lt_two (Rapid.gradSq hu) fun x => by unfold gradSq; positivity
  --> i1 : Obtb 1 * ∫ (x : Space), gradSq u x ≤ ∑ j ∈ range Obn, Obc 1 j * ∫ (x : Space), g j x * gradSq u x
  simp only [Obc, Obtb, if_true, one_ne_zero, if_false, add_mul, sum_add_distrib, neg_mul, sum_neg_distrib] at i0 i1
  --> i0 : -(Obkap * ∫ (x : Space), u x ^ 2) ≤ (∑ x ∈ range Obn, Obpc x * ∫ (x_1 : Space), g x x_1 * u x_1 ^ 2) + ∑ x ∈ range Obn, (∑ v ∈ range ObnV, if Obn3 + v = x then Obvc v else 0) * ∫ (x_1 : Space), g x x_1 * u x_1 ^ 2
  --> i1 : -(Obeta * ∫ (x : Space), gradSq u x) ≤ -∑ x ∈ range Obn, Obpc x / Oba x * ∫ (x_1 : Space), g x x_1 * gradSq u x_1
  rw [scat (fun v => Obn3+v) _ _ fun p _ => by unfold Obn; omega] at i0
  --> i0 : -(Obkap * ∫ (x : Space), u x ^ 2) ≤ … + ∑ p ∈ range ObnV, Obvc p * ∫ (x : Space), g (Obn3 + p) x * u x ^ 2
  have v : ∫ x, V x*u x^2 = ∑ p ∈ range ObnV, Obvc p*∫ x, g (Obn3+p) x*u x^2 := by
    simp only [V, lc, sum_mul, mul_assoc]; /-> ⊢ ∫ (x : Space), ∑ x_1 ∈ range ObnV, Obvc x_1 * (g (Obn3 + x_1) x * u x ^ 2) = … -/ exact isum _ fun _ _ => by fun_prop
  have p : ∑ j ∈ range Obn, Obpc j*∫ x, g j x*u x^2 ≤ ∑ j ∈ range Obn, ip (g j) u^2/Obee j + (∑ j ∈ range Obn, Obpc j/Oba j*∫ x, g j x*gradSq u x)/2 := by
    rw [sum_div, ← sum_add_distrib]; refine sle fun j hj => ?_
    --> j : ℕ;  hj : j < Obn
    --> ⊢ … ≤ ip (g j) u ^ 2 / Obee j + (Obpc j / Oba j * ∫ (x : Space), g j x * gradSq u x) / 2
    obtain ⟨a,b,c⟩ := hp j hj
    --> a : 0 ≤ Obpc j;  b : 0 < Obee j;  c : Obpc j * Obee j ≤ vol (Oba j)
    refine (mul_le_mul_of_nonneg_left (poinc hu (ap j)) a).trans ?_
    --> ⊢ Obpc j * (ip (gs (Oba j) (pt (ObX j))) u ^ 2 / vol (Oba j) + (∫ (x : Space), gs (Oba j) (pt (ObX j)) x * gradSq u x) / (2 * Oba j)) ≤ …
    rw [mul_add, ← g]; refine add_le_add ?_ (le_of_eq (by ring))
    --> ⊢ Obpc j * (ip (g j) u ^ 2 / vol (Oba j)) ≤ ip (g j) u ^ 2 / Obee j
    rw [← mul_div_assoc, div_le_div_iff₀ (vol_pos (ap j)) b]; /-> ⊢ Obpc j * ip (g j) u ^ 2 * Obee j ≤ ip (g j) u ^ 2 * vol (Oba j) -/ linarith [mul_le_mul_of_nonneg_left c (sq_nonneg (ip (g j) u))]
  have d := (dom_cou Obn gT hu (show 0<(1-Obeta)/2 by linarith)).congr (H:=ObG) (fun _ _ => rfl) fun i _ j _ => by rw [ObG, De, ← gs_cou (ap i) (ap j)]; /-> i : ℕ;  x✝¹ : i < Obn;  j : ℕ;  x✝ : j < Obn  ⊢ 1 / (4 * π * ((1 - Obeta) / 2)) * ∫ (x : Space) (y : Space), g i x * g j y / ‖x - y‖ = 1 / (4 * π * ((1 - Obeta) / 2)) * ∫ (x : Space) (y : Space), gs (Oba i) (pt (ObX i)) x * gs (Oba j) (pt (ObX j)) y / ‖x - y‖ -/ rfl
  --> d : Dom Obn (fun x => ip (g x) u) ObG ((1 - Obeta) / 2 * ∫ (x : Space), gradSq u x)
  have e {i} (hi : i<Obn) (f : ℕ → ℝ) : ∑ j ∈ range Obn, (dl i j-∑ k ∈ range Obm, ObL i k*(if j<ObN then ObCd k j else 0))*f j = f i-∑ k ∈ range Obm, ObL i k*∑ p ∈ range ObN, ObCd k p*f p := by
    simp only [sub_mul, sum_sub_distrib]; rw [dls hi, swp]; /-> ⊢ f i - ∑ i_1 ∈ range Obm, ObL i i_1 * ∑ j ∈ range Obn, (if j < ObN then ObCd i_1 j else 0) * f j = … -/ simp only [cut (show ObN ≤ Obn by unfold Obn Obn3; /-> ⊢ ObN ≤ ObN + 5 * PP + ObnV + Obdim 2 -/ omega)]
  have k := dom_diag (((d.map Obn fun i j => dl i j-∑ k ∈ range Obm, ObL i k*(if j<ObN then ObCd k j else 0)).add ((dom_id Obm fun k => ip (ρ k) u).map Obn ObL)).congr (z:=fun j => ip (g j) u)
    (fun i hi => by simp only [e hi, ρ, ip_lc gT hu]; ring) (fun i hi j hj => by
      --> i : ℕ;  hi : i < Obn;  j : ℕ;  hj : j < Obn
      --> ⊢ ∑ i_1 ∈ range Obn, (dl i i_1 - ∑ k ∈ range Obm, ObL i k * if i_1 < ObN then ObCd k i_1 else 0) * ∑ j_1 ∈ range Obn, (dl j j_1 - ∑ k ∈ range Obm, ObL j k * if j_1 < ObN then ObCd k j_1 else 0) * ObG i_1 j_1 + ∑ i_1 ∈ range Obm, ObL i i_1 * ∑ j_1 ∈ range Obm, ObL j j_1 * dl i_1 j_1 = ObH i j + ∑ k ∈ range Obm, if ObL i k = 0 then 0 else ObL i k * ObCH j k
      simp only [e hi, e hj, ObCH, ObHt, ObH, ObGC, zm]
      rw [sub_add_eq_add_sub, add_sub_assoc, ← sum_sub_distrib]; congr 1
      --> ⊢ ∑ x ∈ range Obm, (ObL i x * ∑ j_1 ∈ range Obm, ObL j j_1 * dl x j_1 - ObL i x * ∑ p ∈ range ObN, ObCd x p * (ObG p j - ∑ k ∈ range Obm, ObL j k * ∑ p_1 ∈ range ObN, ObCd k p_1 * ObG p p_1)) = ∑ x ∈ range Obm, ObL i x * (ObL j x - ∑ x_1 ∈ range ObN, ObCd x x_1 * (ObG x_1 j - ∑ k ∈ range Obm, ObL j k * ∑ p ∈ range ObN, ObCd k p * ObG x_1 p))
      refine sc fun k hk => ?_
      --> k : ℕ;  hk : k < Obm
      --> ⊢ ObL i k * ∑ j_1 ∈ range Obm, ObL j j_1 * dl k j_1 - ObL i k * ∑ p ∈ range ObN, ObCd k p * … = ObL i k * (ObL j k - ∑ x ∈ range ObN, ObCd k x * (ObG x j - ∑ k ∈ range Obm, ObL j k * ∑ p ∈ range ObN, ObCd k p * ObG x p))
      rw [show ∑ l ∈ range Obm, ObL j l*dl k l = ObL j k by simp [dl, hk]]; ring)) ps
  --> k : ∑ i ∈ range Obn, ip (g i) u ^ 2 / Obee i ≤ ((1 - Obeta) / 2 * ∫ (x : Space), gradSq u x) + ∑ i ∈ range Obm, ip (ρ i) u ^ 2
  rw [BB, form₁_self VT.weight hu]; simp only [ip_comm u (ρ _), ← sq]
  --> ⊢ 0 ≤ ((∫ (x : Space), gradSq u x) / 2 + ∫ (x : Space), V x * u x ^ 2) + Obkap * ip u u + ∑ x ∈ range Obm, ip (ρ x) u ^ 2
  rw [show ip u u = ∫ x, u x^2 by simp only [ip, sq]]; /-> ⊢ 0 ≤ (… + Obkap * ∫ (x : Space), u x ^ 2) + ∑ x ∈ range Obm, ip (ρ x) u ^ 2 -/ linarith
def vg (j : ℕ) (x : Space) := V x*g j x
lemma vT (j) : Trial (vg j) := by unfold vg; fun_prop
def hg (j : ℕ) (x : Space) := tt j x+vg j x
lemma hT (j) : Trial (hg j) := (tT j).add (vT j)
lemma ipv (j) (hu : Trial u) : ip (vg j) u = ∑ v ∈ range ObnV, Obvc v*(Obk (Obn3+v) j*∫ x, u x*gs (Obp (Obn3+v) j) (pt (ObM (Obn3+v) j)) x) := by
  simp only [ip, vg, V, lc, sum_mul, mul_assoc]; rw [isum _ fun _ _ => by fun_prop]
  --> ⊢ ∑ i ∈ range ObnV, Obvc i * ∫ (x : Space), g (Obn3 + i) x * (g j x * u x) = …
  refine sc fun v _ => ?_
  --> v : ℕ;  x✝ : v < ObnV  ⊢ Obvc v * ∫ (x : Space), g (Obn3 + v) x * (g j x * u x) = …
  congr 1; rw [← integral_const_mul]; congr 1; ext x; rw [← mul_assoc, bb]; /-> x : Space  ⊢ Obk (Obn3 + v) j * … * u x = Obk (Obn3 + v) j * (u x * gs (Obp (Obn3 + v) j) (pt (ObM (Obn3 + v) j)) x) -/ ring
lemma e1 (j i) : ip (hg j) (g i) = Obhg j i := by
  unfold hg; rw [ip_add (tT j) (vT j) (gT i), ipv _ (gT i)]
  --> ⊢ ip (tt j) (g i) + ∑ v ∈ range ObnV, Obvc v * (Obk (Obn3 + v) j * ∫ (x : Space), g i x * gs (Obp (Obn3 + v) j) (pt (ObM (Obn3 + v) j)) x) = Obhg j i
  simp only [Obhg, ip, tt, g, tgg (ap _) (ap _), gg (add_pos (ap _) (ap2 _ _)), De, ObD3, dd_pt]
lemma e2 (i j) : ip (vg j) (tt i) = Obtv i j := by
  rw [ipv _ (tT i)]; /-> ⊢ ∑ v ∈ range ObnV, Obvc v * (Obk (Obn3 + v) j * ∫ (x : Space), tt i x * gs (Obp (Obn3 + v) j) (pt (ObM (Obn3 + v) j)) x) = Obtv i j -/ simp only [Obtv, tt, tgg (ap _) (ap2 _ _), ObD3, dd_pt]
lemma k01 (i j) : 0<Obk i j ∧ Obk i j ≤ 1 := ⟨exp_pos _, by
  --> ⊢ Obk i j ≤ 1
  have := ap i; have := ap j
  --> this✝ : 0 < Oba i;  this : 0 < Oba j
  rw [Obk, ek, De, exp_le_one_iff, neg_mul, neg_nonpos]; /-> ⊢ 0 ≤ Oba i * Oba j / (Oba i + Oba j) * ‖pt (ObX i) - pt (ObX j)‖ ^ 2 -/ positivity⟩
lemma scr {a b x s p c : ℝ} (ha : 0<a ∧ a ≤ 1) (hb : 0<b ∧ b ≤ 1) (hx : 0 ≤ x) (hp : 0<p) (hs : p ≤ s) :
    |a*(c*b*(exp (-x)/(s*√s))) - (if a<Obsm then 0 else a*if b<Obsm then 0 else c*b*if Obcut<x then 0 else exp (-x)/(s*√s))| ≤ |c| *(Obsm/(p*√p)) := …  -- left out, as it's proved elsewhere
lemma e3 {i j} (h : ¬ i<j) : |ip (hg i) (hg j) - Obhh i j| ≤ Oberr := by
  have a {u} (hu : Trial u) (i) : ip (hg i) u = _ := ip_add (tT i) (vT i) hu
  --> a : ∀ {u : Space → ℝ}, Trial u → ∀ (i : ℕ), ip (hg i) u = ip (tt i) u + ip (vg i) u
  rw [a (hT j), ip_comm, ip_comm (vg i), a (tT i), a (vT i), ip_comm (tt j), ip_comm (tt j), e2, e2, Obhh, if_neg h, ← add_assoc]
  --> ⊢ |ip (tt i) (tt j) + Obtv i j + Obtv j i + ip (vg j) (vg i) - (kin2 (Oba i) (Oba j) (ObD i j) + Obtv i j + Obtv j i + π * √π * if Obk i j < Obsm then 0 else Obk i j * ∑ v ∈ range ObnV, ∑ w ∈ range (v + 1), if Obk (Obn3 + v) (Obn3 + w) < Obsm then 0 else Obwc v w * Obo4 i j (Obn3 + v) (Obn3 + w))| ≤ Oberr
  rw [show ip (tt i) (tt j) = kin2 (Oba i) (Oba j) (ObD i j) by rw [De, ← tgtg (ap i) (ap j)]; rfl, add_sub_add_left_eq_sub]
  --> ⊢ |ip (vg j) (vg i) - …| ≤ Oberr
  have v (x) : V x*V x = ∑ v ∈ range ObnV, ∑ w ∈ range (v+1), Obwc v w*gs (Obp (Obn3+v) (Obn3+w)) (pt (ObM (Obn3+v) (Obn3+w))) x := by
    rw [V, lc, sum_mul_sum, ← tri _ _ fun _ _ => mul_comm _ _]
    --> ⊢ ∑ i ∈ range ObnV, ∑ j ∈ range (i + 1), tw i j * (Obvc i * g (Obn3 + i) x * (Obvc j * g (Obn3 + j) x)) = …
    refine sc fun v _ => sc fun w _ => ?_
    --> v : ℕ;  x✝¹ : v < ObnV;  w : ℕ;  x✝ : w < v + 1
    --> ⊢ tw v w * (Obvc v * g (Obn3 + v) x * (Obvc w * g (Obn3 + w) x)) = …
    rw [mul_mul_mul_comm, bb, Obwc]; /-> ⊢ tw v w * (Obvc v * Obvc w * (Obk (Obn3 + v) (Obn3 + w) * …)) = tw v w * (Obvc v * Obvc w * Obk (Obn3 + v) (Obn3 + w)) * gs (Obp (Obn3 + v) (Obn3 + w)) (pt (ObM (Obn3 + v) (Obn3 + w))) x -/ ring
  have e (x) : vg j x*vg i x = V x*V x*(Obk i j*gs (Obp i j) (pt (ObM i j)) x) := by rw [← bb, vg, vg]; ring
  have t (v w) := gs_trial (A:=pt (ObM v w)) (ap2 v w)
  --> t : ∀ (v w : ℕ), Trial (gs (Obp v w) (pt (ObM v w)))
  have z : ∀ (P : Prop) [Decidable P] (a : ℝ), (if P then 0 else a) = (if P then 0 else 1)*a := by intro P _ a; simp
  rw [z]; simp only [ip, e, v, sum_mul, mul_sum, Oberr]
  have I (v w) (c d : ℝ) : Integrable fun x => c*gs (Obp v w) (pt (ObM v w)) x*(d*gs (Obp i j) (pt (ObM i j)) x) :=
    (((t v w).rapid.const_mul c).mul_slow ((t i j).rapid.const_mul d).slow).integrable
  rw [integral_finsetSum _ fun _ _ => integrable_finsetSum _ fun _ _ => I .., ← sum_sub_distrib]; refine (abs_sum_le_sum_abs _ _).trans (sle fun v _ => ?_)
  --> v : ℕ;  x✝ : v < ObnV  ⊢ (long)
  rw [integral_finsetSum _ fun _ _ => I .., ← sum_sub_distrib]; refine (abs_sum_le_sum_abs _ _).trans (sle fun w _ => ?_)
  --> w : ℕ;  x✝ : w < v + 1
  --> ⊢ |(∫ (a : Space), Obwc v w * gs (Obp (Obn3 + v) (Obn3 + w)) (pt (ObM (Obn3 + v) (Obn3 + w))) a * (Obk i j * gs (Obp i j) (pt (ObM i j)) a)) - π * √π * ((if Obk i j < Obsm then 0 else 1) * (Obk i j * …))| ≤ π * √π * (|tw v w * (Obvc v * Obvc w)| * (Obsm / (Obp (Obn3 + v) (Obn3 + w) * √(Obp (Obn3 + v) (Obn3 + w)))))
  have r (a b c d : ℝ) : a*b*(c*d) = a*c*(d*b) := by ring
  rw [integral_congr_ae (.of_forall fun x => r _ _ _ _), ← z]
  --> ⊢ |(∫ (a : Space), Obwc v w * Obk i j * (gs (Obp i j) (pt (ObM i j)) a * …)) - π * √π * if Obk i j < Obsm then 0 else Obk i j * …| ≤ …
  rw [integral_const_mul, gg (add_pos (ap2 _ _) (ap2 _ _))]
  --> ⊢ |Obwc v w * Obk i j * ov (Obp i j) (Obp (Obn3 + v) (Obn3 + w)) (‖pt (ObM i j) - pt (ObM (Obn3 + v) (Obn3 + w))‖ ^ 2) - …| ≤ …
  have p1 := ap2 i j; have p2 := ap2 (Obn3+v) (Obn3+w)
  --> p1 : 0 < Obp i j;  p2 : 0 < Obp (Obn3 + v) (Obn3 + w)
  have pp : 0 ≤ π*√π := by positivity
  refine le_of_eq_of_le ?_ (mul_le_mul_of_nonneg_left (scr (x:=Obp i j*Obp (Obn3+v) (Obn3+w)/(Obp i j+Obp (Obn3+v) (Obn3+w))*‖pt (ObM i j)-pt (ObM (Obn3+v) (Obn3+w))‖^2) (k01 i j) (k01 (Obn3+v) (Obn3+w)) (by positivity) p2 (le_add_of_nonneg_left p1.le)) pp)
  have ab (y : ℝ) : π*√π*|y| = |π*√π*y| := by rw [abs_mul, abs_of_nonneg pp]
  rw [ab, mul_sub]; congr 2
  --> ⊢ … = π * √π * (Obk i j * (tw v w * (Obvc v * Obvc w) * Obk (Obn3 + v) (Obn3 + w) * (rexp (-(Obp i j * Obp (Obn3 + v) (Obn3 + w) / (Obp i j + Obp (Obn3 + v) (Obn3 + w)) * ‖pt (ObM i j) - pt (ObM (Obn3 + v) (Obn3 + w))‖ ^ 2)) / ((Obp i j + Obp (Obn3 + v) (Obn3 + w)) * √(Obp i j + Obp (Obn3 + v) (Obn3 + w))))))
  · simp only [Obwc, ov, ek, vol, sqrt_div pi_pos.le, ← div_div, neg_mul]; /-> ⊢ tw v w * (Obvc v * Obvc w * Obk (Obn3 + v) (Obn3 + w)) * Obk i j * (… * (π / … * (√π / …))) = π * √π * (Obk i j * (tw v w * (Obvc v * Obvc w) * Obk (Obn3 + v) (Obn3 + w) * (rexp (-(Obp i j * Obp (Obn3 + v) (Obn3 + w) / (Obp i j + Obp (Obn3 + v) (Obn3 + w)) * ‖pt (ObM i j) - pt (ObM (Obn3 + v) (Obn3 + w))‖ ^ 2)) / (Obp i j + Obp (Obn3 + v) (Obn3 + w)) / √(Obp i j + Obp (Obn3 + v) (Obn3 + w))))) -/ ring
  · simp only [Obo4, dd_pt, Obwc, mul_assoc (tw v w)]
def ξ (b : ℕ) := if b<Obn3 then g b else hg (b-Obn3)
lemma ξT (b) : Trial (ξ b) := by unfold ξ; split_ifs; exacts [gT _, hT _]
lemma Se {i j} (h : i<Obn3 ∨ j<Obn3) : ip (ξ i) (ξ j) = ObS i j := by
  unfold ξ ObS; split_ifs
  --> h✝¹ : i < Obn3;  h✝ : j < Obn3  ⊢ ip (g i) (g j) = ov (Oba i) (Oba j) (ObD i j)
  · rw [De]; /-> ⊢ ip (g i) (g j) = ov (Oba i) (Oba j) (‖pt (ObX i) - pt (ObX j)‖ ^ 2) -/ exact gg (ap2 i j)
  --> h✝¹ : i < Obn3;  h✝ : ¬j < Obn3  ⊢ ip (g i) (hg (j - Obn3)) = Obhg (j - Obn3) i
  · rw [ip_comm, e1]
  --> h✝¹ : ¬i < Obn3;  h✝ : j < Obn3  ⊢ ip (hg (i - Obn3)) (g j) = Obhg (i - Obn3) j
  · exact e1 ..
  --> h✝² : ¬i < Obn3;  h✝¹ : ¬j < Obn3;  h✝ : i < j
  --> ⊢ ip (hg (i - Obn3)) (hg (j - Obn3)) = Obhh (j - Obn3) (i - Obn3) + dl i j * (↑ObN * Oberr)
  all_goals omega
lemma Se' {j} (h : j<ObN) (i) : ip (ξ i) (ξ j) = ObS i j := Se (.inr (by unfold Obn3; /-> ⊢ j < ObN + 5 * PP -/ omega))
lemma Sq (t) : quad Obn2 (fun i j => ip (ξ i) (ξ j)) t ≤ quad Obn2 ObS t := by
  rw [← sub_nonneg, ← quad_sub, quad, Obn2, sum_range_add, sum_eq_zero fun i hi => by simp [Se (.inl (mem_range.1 hi))], zero_add]
  --> ⊢ 0 ≤ ∑ x ∈ range ObN, ∑ j ∈ range (Obn3 + ObN), t (Obn3 + x) * (ObS (Obn3 + x) j - ip (ξ (Obn3 + x)) (ξ j)) * t j
  have k (i j) : dl i j*(ObN*Oberr*t (Obn3+j)^2)-Oberr/2*t (Obn3+i)^2-Oberr/2*t (Obn3+j)^2 ≤ t (Obn3+i)*(ObS (Obn3+i) (Obn3+j)-ip (ξ (Obn3+i)) (ξ (Obn3+j)))*t (Obn3+j) := by
    have e : |ip (hg i) (hg j)-(if i<j then Obhh j i else Obhh i j)| ≤ Oberr := by
      split_ifs with c
      --> c : i < j  ⊢ |ip (hg i) (hg j) - Obhh j i| ≤ Oberr
      · rw [ip_comm]; /-> ⊢ |ip (hg j) (hg i) - Obhh j i| ≤ Oberr -/ exact e3 (by omega)
      --> c : ¬i < j  ⊢ |ip (hg i) (hg j) - Obhh i j| ≤ Oberr
      · exact e3 c
    have d : dl (Obn3+i) (Obn3+j)*(t (Obn3+i)*t (Obn3+j)) = dl i j*t (Obn3+j)^2 := by by_cases c : i=j <;> simp [dl,c,sq]
    simp only [ObS, ξ, Nat.not_lt.2 (Nat.le_add_right _ _), if_false, Nat.add_sub_cancel_left, Nat.add_lt_add_iff_left]
    --> ⊢ … ≤ t (Obn3 + i) * ((if i < j then Obhh j i else Obhh i j) + dl (Obn3 + i) (Obn3 + j) * (↑ObN * Oberr) - ip (hg i) (hg j)) * t (Obn3 + j)
    rw [abs_le] at e
    --> e : (-Oberr ≤ …) ∧ (ip (hg i) (hg j) - if i < j then Obhh j i else Obhh i j) ≤ Oberr
    linarith [mul_le_mul_of_nonneg_right e.1 (sq_nonneg (t (Obn3+i)-t (Obn3+j))), mul_le_mul_of_nonneg_right e.2 (sq_nonneg (t (Obn3+i)+t (Obn3+j))), congrArg (·*(ObN*Oberr)) d]
  refine le_of_eq_of_le ?_ ((sle (n:=ObN) fun i _ => sle (n:=ObN) fun j _ => k i j).trans_eq (sc fun i _ => ?_))
  --> ⊢ 0 = ∑ i ∈ range ObN, ∑ i_1 ∈ range ObN, (dl i i_1 * (↑ObN * Oberr * t (Obn3 + i_1) ^ 2) - Oberr / 2 * t (Obn3 + i) ^ 2 - Oberr / 2 * t (Obn3 + i_1) ^ 2)
  · simp only [sum_sub_distrib]; rw [sc fun i hi => dls hi fun j => ObN*Oberr*t (Obn3+j)^2]
    --> ⊢ 0 = ∑ i ∈ range ObN, ↑ObN * Oberr * t (Obn3 + i) ^ 2 - ∑ x ∈ range ObN, ∑ x_1 ∈ range ObN, Oberr / 2 * t (Obn3 + x) ^ 2 - ∑ x ∈ range ObN, ∑ x ∈ range ObN, Oberr / 2 * t (Obn3 + x) ^ 2
    simp only [sum_const, card_range, nsmul_eq_mul, ← mul_sum]; /-> ⊢ 0 = ↑ObN * Oberr * ∑ i ∈ range ObN, t (Obn3 + i) ^ 2 - ↑ObN * (Oberr / 2 * ∑ i ∈ range ObN, t (Obn3 + i) ^ 2) - ↑ObN * (Oberr / 2 * ∑ i ∈ range ObN, t (Obn3 + i) ^ 2) -/ ring
  --> i : ℕ;  x✝ : i < ObN
  --> ⊢ ∑ i_1 ∈ range ObN, t (Obn3 + i) * (ObS (Obn3 + i) (Obn3 + i_1) - ip (ξ (Obn3 + i)) (ξ (Obn3 + i_1))) * t (Obn3 + i_1) = ∑ j ∈ range (Obn3 + ObN), t (Obn3 + i) * (ObS (Obn3 + i) j - ip (ξ (Obn3 + i)) (ξ j)) * t j
  · rw [sum_range_add, sum_eq_zero (s:=range Obn3) fun j hj => by simp [Se (.inr (mem_range.1 hj))], zero_add]
lemma ξg {a} (h : a<ObN) : ξ a = g a := if_pos (by unfold Obn3; /-> ⊢ a < ObN + 5 * PP -/ omega)
def F (k : ℕ) := lc Obn2 (ObC k) ξ
lemma FT (k) : Trial (F k) := lc_trial ξT
lemma Fρ {k} (h : k<Obm) : ρ k = F k := by
  ext x; simp only [F, lc, ObC, if_pos h]; rw [cut (by unfold Obn2; omega)]; /-> x : Space  ⊢ ρ k x = ∑ j ∈ range ObN, ObCd k j * ξ j x -/ exact sc fun a ha => by rw [ξg ha]
lemma Fh (h : Ob.Facts) {A a} (hA : A<5) (ha : a<MM) : F (Obm+(A*MM+a)) = hf A a := by
  have l : A*MM+a<5*MM := by nlinarith
  have d : (A*MM+a)/MM = A := Nat.div_eq_of_lt_le (by omega) (by linarith)
  have b {p} (hp : p<PP) : ObN+(A*PP+p)<Obn3 := by unfold Obn3; /-> ⊢ ObN + (A * PP + p) < ObN + 5 * PP -/ nlinarith
  ext x; simp only [F, lc, ObC, Nat.add_sub_cancel_left, if_pos l, if_neg (Nat.not_lt.2 (Nat.le_add_right _ _)), d, Nat.mul_add_mod_of_lt ha]
  --> x : Space
  --> ⊢ ∑ x_1 ∈ range Obn2, (∑ x ∈ range PP, if ObN + (A * PP + x) = x_1 then pC A a x else 0) * ξ x_1 x = hf A a x
  rw [scat (n:=Obn2) (fun p => ObN+(A*PP+p)) _ _ fun p hp => (b hp).trans_le (Nat.le_add_right _ _)]
  --> ⊢ ∑ p ∈ range PP, pC A a p * ξ (ObN + (A * PP + p)) x = hf A a x
  refine sc fun p hp => ?_
  --> p : ℕ;  hp : p < PP  ⊢ pC A a p * ξ (ObN + (A * PP + p)) x = pC A a p * lb A p x
  obtain ⟨u,v,w⟩ := h.2.1 A hA p hp
  --> u : 0.9 < Oba0 (ObN + (A * PP + p));  v : Oba0 (ObN + (A * PP + p)) = pa0 A p
  --> w : ∀ k < 3, ObX (ObN + (A * PP + p)) k = pX A p k
  rw [ξ, if_pos (b hp), g, lb, Oba, pa, ← v, Numerics.pos, max_eq_left u.le, max_eq_left (le_trans (by norm_num [small]) u.le), pt, pt, w 0 (by omega), w 1 (by omega), w 2 (by omega)]
lemma st2 (h : Ob.Facts) (hu : Trial u) : quad ObK ObQ (fun k => ip (F k) u) ≤ form₁ V u u+(Obkap+Obdel)*∫ x, u x^2 := by
  have T {a u} (ha : a<ObN) (hu : Trial u) : BB V Obkap Obm ρ (g a) u = ∑ b ∈ range Obn2, ObT a b*ip (ξ b) u := by
    simp only [ObT, add_mul, sum_add_distrib, mul_assoc, ← mul_sum]
    --> ⊢ BB V Obkap Obm ρ (g a) u = ∑ x ∈ range Obn2, dl (Obn3 + a) x * ip (ξ x) u + Obkap * ∑ i ∈ range Obn2, dl a i * ip (ξ i) u + ∑ x ∈ range Obn2, (∑ k ∈ range Obm, ObO a k * ObC k x) * ip (ξ x) u
    rw [dls (by unfold Obn2; omega), dls (by unfold Obn2; omega), swp, BB, ξg ha]
    --> ⊢ form₁ V (g a) u + Obkap * ip (g a) u + ∑ k ∈ range Obm, ip (g a) (ρ k) * ip (ρ k) u = ip (ξ (Obn3 + a)) u + Obkap * ip (g a) u + ∑ i ∈ range Obm, ObO a i * ∑ j ∈ range Obn2, ObC i j * ip (ξ j) u
    congr 1
    --> ⊢ form₁ V (g a) u + Obkap * ip (g a) u = ip (ξ (Obn3 + a)) u + Obkap * ip (g a) u
    · congr 1; rw [ξ, if_neg (by omega), Nat.add_sub_cancel_left]; exact form_gs VT.weight (ap a) hu
    --> ⊢ ∑ k ∈ range Obm, ip (g a) (ρ k) * ip (ρ k) u = ∑ i ∈ range Obm, ObO a i * ∑ j ∈ range Obn2, ObC i j * ip (ξ j) u
    refine sc fun k hk => ?_
    --> k : ℕ;  hk : k < Obm
    --> ⊢ ip (g a) (ρ k) * ip (ρ k) u = ObO a k * ∑ j ∈ range Obn2, ObC k j * ip (ξ j) u
    rw [Fρ hk, ip_comm, F, ← ξg ha, ip_lc ξT hu, ip_lc ξT (ξT a)]; /-> ⊢ (∑ i ∈ range Obn2, ObC k i * ip (ξ i) (ξ a)) * ∑ i ∈ range Obn2, ObC k i * ip (ξ i) u = … -/ simp only [Se' ha, ObO]
  have a := (dom_BB ObN VT.weight ρT gT hu (st1 h)).congr (H:=ObA) (fun a ha => T ha hu) fun a ha c hc => by rw [T ha (gT c), ← ξg hc]; /-> a : ℕ;  ha : a < ObN;  c : ℕ;  hc : c < ObN  ⊢ ∑ b ∈ range Obn2, ObT a b * ip (ξ b) (ξ c) = ObA a c -/ simp only [Se' hc, ObA]
  --> a : Dom ObN (fun a => ∑ b ∈ range Obn2, ObT a b * ip (ξ b) u) ObA (BB V Obkap Obm ρ u u)
  have b : Dom Obn2 (fun i => ip (ξ i) u) ObSd (Obdel*ip u u) := fun t => (dom_ip Obn2 ξT hu h.1.1 t).trans (by
    --> t : ℕ → ℝ
    --> ⊢ Obdel * ip u u + quad Obn2 (fun i j => 1 / Obdel * ip (ξ i) (ξ j)) t ≤ Obdel * ip u u + quad Obn2 ObSd t
    unfold ObSd; rw [quad_mul, quad_mul]; /-> ⊢ Obdel * ip u u + 1 / Obdel * quad Obn2 (fun i j => ip (ξ i) (ξ j)) t ≤ Obdel * ip u u + 1 / Obdel * quad Obn2 ObS t -/ exact add_le_add le_rfl (mul_le_mul_of_nonneg_left (Sq t) (one_div_pos.2 h.1.1).le))
  have c := dom_le (((a.map ObK ObPh).add (b.map ObK ObR)).congr (z:=fun k => ip (F k) u) (H:=ObG2)
    (fun k _ => by simp only [ObR, sub_mul, sum_sub_distrib, F, ip_lc ξT hu]; rw [swp]; ring) fun _ _ _ _ => rfl) ObL2
  --> c : (quad ObK (fun k l => 2 * ObL2 k l - ∑ i ∈ range ObK, ObL2 k i * ∑ j ∈ range ObK, ObL2 l j * ObG2 i j) fun k => ip (F k) u) ≤ BB V Obkap Obm ρ u u + Obdel * ip u u
  unfold ObQ ObLG; rw [quad_sub, quad_diagonal, cut (by unfold ObK; /-> ⊢ Obm ≤ Obm + (5 * MM + Obdim 4) -/ omega)]
  --> ⊢ (quad ObK (fun k l => 2 * ObL2 k l - ∑ i ∈ range ObK, ObL2 k i * ∑ j ∈ range ObK, ObL2 l j * ObG2 i j) fun k => ip (F k) u) - ∑ j ∈ range Obm, 1 * ip (F j) u ^ 2 ≤ …
  rw [BB, sc (g:=fun k => 1*ip (F k) u^2) fun k hk => by rw [ip_comm u, Fρ hk]; ring, show ip u u = ∫ x, u x^2 by simp only [ip, sq]] at c
  --> c : … ≤ (form₁ V u u + Obkap * ∫ (x : Space), u x ^ 2) + ∑ i ∈ range Obm, 1 * ip (F i) u ^ 2 + Obdel * ∫ (x : Space), u x ^ 2
  linarith
end W.NOb
end
end

-- Module Lb
def Lb.Facts : Prop :=
  (∀ «A» : ℕ, «A» < (5 : ℕ) → ((Numerics.psd (Numerics.«MM» * Numerics.«MM») fun «i» «j» : ℕ => (Numerics.«LbYQ» «A» («i» / Numerics.«MM») («i» % Numerics.«MM») («j» / Numerics.«MM») («j» % Numerics.«MM»))) ∧ ((Numerics.psd (Numerics.«MM» * Numerics.«MM») fun «i» «j» : ℕ => … (the rest restates the numerics in Lean)
section
noncomputable section
namespace W.NLb
open QM Numerics Real Finset W.NOb
def va (A : ℕ) (r : ℝ) := -nZ 9.5 A/r+∑ j ∈ range 4, Lbq A j*softCoulomb (1/√(Lbwe+Lbw A j)) r
def v (x : Space) := ∑ A ∈ range 11, va A ‖x-RR A‖
@[fun_prop] lemma vW : Weight v := by unfold v va; fun_prop
lemma one (h : Lb.Facts) (o : Ob.Facts) (u) (hu : Test u) : Lbe*∫ x, u x^2 ≤ form₁ v u u+∑ k ∈ range ObK, ∑ l ∈ range ObK, LbZ k l*((∫ y, F k y*u y)*∫ y, F l y*u y) := by
  obtain ⟨-,⟨t0,m0,m1,ep⟩,rad,ps,at',-⟩ := h
  --> t0 : 0 < Lbth;  m0 : Lbmesh 0 = 0;  m1 : Lbmesh 700 = 0;  ep : ∀ A < 11, 0 < Lbeps A
  --> rad : ∀ A < 11, ∀ i < 700, LbB A ≤ LbPl A (Lbmesh i) (Lbmesh (i + 1)) 0 + ∑ k ∈ range 4, min 0 (LbPl A (Lbmesh i) (Lbmesh (i + 1)) (k + 1))
  --> ps : psd ObK fun k l => LbZ k l + Lbth * ObQ k l
  --> at' : ∀ v < ObnV, Lbat v < 11 ∧ Lbat v = Obat (Obn3 + v)
  have r (A) (hA : A<11) {r} (hr : 0<r) := (((minorant_poles (Lbeps A) (-nZ 9.5 A) (.inl (ep A hA))).add (.sum (J:=4) fun j _ => minorant_soft (Lbq A j) (1/√(Lbwe+Lbw A j)))).add (.sum (J:=ObnV) fun v _ => minorant_gaussian (if Lbat v = A then -(Lbth*Obvc v) else 0) (ap (Obn3+v)).le)).le (n:=4) (g:=Lbmesh) (rad A hA) (by norm_num) m0.ge hr (m0.trans_le hr.le) (.inl m1)
  --> r : ∀ A < 11, ∀ {r : ℝ}, 0 < r → LbB A ≤ Lbeps A / r ^ 2 + -nZ 9.5 A / r + ∑ j ∈ range 4, Lbq A j * softCoulomb (1 / √(Lbwe + Lbw A j)) r + ∑ j ∈ range ObnV, (if Lbat j = A then -(Lbth * Obvc j) else 0) * rexp (-Oba (Obn3 + j) * r ^ 2)
  have i : ∫ x, ((∑ A ∈ range 11, LbB A)*u x^2+Lbth*(V x*u x^2)) ≤ ∫ x, (v x*u x^2+∑ A ∈ range 11, Lbeps A*(1/‖x-RR A‖^2*u x^2)) := by
    refine integral_mono_ae (by fun_prop) (by fun_prop) ?_
    --> ⊢ (fun x => …) ≤ᵐ[volume] fun x => …
    filter_upwards [ae_all_iff.2 fun A => volume.ae_ne (RR A)] with x hx
    --> x : Space;  hx : ∀ (i : ℕ), x ≠ RR i
    --> ⊢ (∑ A ∈ range 11, LbB A) * u x ^ 2 + Lbth * (V x * u x ^ 2) ≤ v x * u x ^ 2 + ∑ A ∈ range 11, Lbeps A * (1 / ‖x - RR A‖ ^ 2 * u x ^ 2)
    have k := sle fun A hA => r A hA (norm_sub_pos_iff.2 (hx A))
    --> k : ∑ i ∈ range 11, LbB i ≤ ∑ i ∈ range 11, (Lbeps i / ‖x - RR i‖ ^ 2 + -nZ 9.5 i / ‖x - RR i‖ + ∑ j ∈ range 4, Lbq i j * softCoulomb (1 / √(Lbwe + Lbw i j)) ‖x - RR i‖ + ∑ j ∈ range ObnV, (if Lbat j = i then -(Lbth * Obvc j) else 0) * rexp (-Oba (Obn3 + j) * ‖x - RR i‖ ^ 2))
    rw [sum_add_distrib, sum_comm (t:=range ObnV), sc (n:=ObnV) (g:=fun v => -Lbth*(Obvc v*g (Obn3+v) x)) fun v hv => by
      --> k : ∑ i ∈ range 11, LbB i ≤ ∑ x_1 ∈ range 11, (Lbeps x_1 / ‖x - RR x_1‖ ^ 2 + -nZ 9.5 x_1 / ‖x - RR x_1‖ + ∑ j ∈ range 4, Lbq x_1 j * softCoulomb (1 / √(Lbwe + Lbw x_1 j)) ‖x - RR x_1‖) + ∑ y ∈ range ObnV, ∑ x_1 ∈ range 11, (if Lbat y = x_1 then -(Lbth * Obvc y) else 0) * rexp (-Oba (Obn3 + y) * ‖x - RR x_1‖ ^ 2)
      --> v : ℕ;  hv : v < ObnV
      --> ⊢ ∑ x_1 ∈ range 11, (if Lbat v = x_1 then -(Lbth * Obvc v) else 0) * rexp (-Oba (Obn3 + v) * ‖x - RR x_1‖ ^ 2) = -Lbth * (Obvc v * g (Obn3 + v) x)
      obtain ⟨a,b⟩ := at' v hv
      --> a : Lbat v < 11;  b : Lbat v = Obat (Obn3 + v)
      simp only [ite_mul, zero_mul, sum_ite_eq, mem_range, a, if_true, g, gs, pt, ObX, ← b, RR]; ring, ← mul_sum] at k
    --> k : ∑ i ∈ range 11, LbB i ≤ ∑ x_1 ∈ range 11, (Lbeps x_1 / ‖x - RR x_1‖ ^ 2 + -nZ 9.5 x_1 / ‖x - RR x_1‖ + ∑ j ∈ range 4, Lbq x_1 j * softCoulomb (1 / √(Lbwe + Lbw x_1 j)) ‖x - RR x_1‖) + -Lbth * ∑ i ∈ range ObnV, Obvc i * g (Obn3 + i) x
    have := mul_le_mul_of_nonneg_right k (sq_nonneg (u x))
    --> this : (∑ i ∈ range 11, LbB i) * u x ^ 2 ≤ (∑ x_1 ∈ range 11, (Lbeps x_1 / ‖x - RR x_1‖ ^ 2 + -nZ 9.5 x_1 / ‖x - RR x_1‖ + ∑ j ∈ range 4, Lbq x_1 j * softCoulomb (1 / √(Lbwe + Lbw x_1 j)) ‖x - RR x_1‖) + -Lbth * ∑ i ∈ range ObnV, Obvc i * g (Obn3 + i) x) * u x ^ 2
    simp only [← mul_assoc, ← sum_mul, mul_one_div, v, va, V, lc, sum_add_distrib] at this ⊢; linarith
  rw [integral_add (by fun_prop) (by fun_prop), integral_add (by fun_prop) (by fun_prop), isum _ fun _ _ => by fun_prop, integral_const_mul, integral_const_mul] at i
  --> i : ((∑ A ∈ range 11, LbB A) * ∫ (a : Space), u a ^ 2) + Lbth * ∫ (a : Space), V a * u a ^ 2 ≤ (∫ (a : Space), v a * u a ^ 2) + ∑ i ∈ range 11, Lbeps i * ∫ (x : Space), 1 / ‖x - RR i‖ ^ 2 * u x ^ 2
  have hd := sle fun A hA => mul_le_mul_of_nonneg_left (hardy hu (RR A)) (ep A hA).le
  --> hd : ∑ i ∈ range 11, Lbeps i * ∫ (x : Space), 1 / ‖x - RR i‖ ^ 2 * u x ^ 2 ≤ ∑ i ∈ range 11, Lbeps i * (4 * ∫ (x : Space), gradSq u x)
  rw [← sum_mul, show ∑ A ∈ range 11, Lbeps A = (1-Lbth)/8 by rw [Lbth]; ring] at hd
  --> hd : … ≤ (1 - Lbth) / 8 * (4 * ∫ (x : Space), gradSq u x)
  have s := mul_le_mul_of_nonneg_left (st2 o hu.trial) t0.le
  --> s : (Lbth * quad ObK ObQ fun k => ip (F k) u) ≤ Lbth * (form₁ V u u + (Obkap + Obdel) * ∫ (x : Space), u x ^ 2)
  have p := quad_nonneg ps fun k => ip (F k) u
  --> p : 0 ≤ quad ObK (fun k l => LbZ k l + Lbth * ObQ k l) fun k => ip (F k) u
  rw [quad_add, quad_mul] at p
  --> p : 0 ≤ (quad ObK LbZ fun k => ip (F k) u) + Lbth * quad ObK ObQ fun k => ip (F k) u
  rw [form₁_self VT.weight hu.trial] at s
  --> s : … ≤ Lbth * (((∫ (x : Space), gradSq u x) / 2 + ∫ (x : Space), V x * u x ^ 2) + …)
  rw [form₁_self vW hu.trial, Lbe, show ∑ k ∈ range ObK, ∑ l ∈ range ObK, LbZ k l*((∫ y, F k y*u y)*∫ y, F l y*u y) = quad ObK LbZ fun k => ip (F k) u from sc fun _ _ => sc fun _ _ => by simp only [ip]; /-> x✝³ : ℕ;  x✝² : x✝³ < ObK;  x✝¹ : ℕ;  x✝ : x✝¹ < ObK  ⊢ LbZ x✝³ x✝¹ * ((∫ (y : Space), F x✝³ y * u y) * ∫ (y : Space), F x✝¹ y * u y) = (∫ (y : Space), F x✝³ y * u y) * LbZ x✝³ x✝¹ * ∫ (y : Space), F x✝¹ y * u y -/ ring]
  --> ⊢ (∑ A ∈ range 11, LbB A - Lbth * (Obkap + Obdel)) * ∫ (x : Space), u x ^ 2 ≤ ((∫ (x : Space), gradSq u x) / 2 + ∫ (x : Space), v x * u x ^ 2) + quad ObK LbZ fun k => ip (F k) u
  linarith
lemma ons (x : Config 38) : Lbc0+∑ i, v (x i)+∑ i, ∑ j ∈ Iio i, Ws ‖x i-x j‖ ≤ coulomb (nuc 9.5) x+nuclearRepulsion (nuc 9.5) := by
  have o := onsager_clouds x (w:=fun _ => Lbwe) (fun _ => by norm_num [Lbwe,mu]) (range 11 ×ˢ range 4) (fun a => Lbq a.1 a.2) (fun a => RR a.1) (v:=fun a => Lbw a.1 a.2) fun _ _ => pos_pos _
  --> o : ∑ i, (∑ a ∈ range 11 ×ˢ range 4, Lbq a.1 a.2 * softCoulomb (1 / √(Lbwe + Lbw a.1 a.2)) ‖x i - RR a.1‖ - 1 / √(2 * π * Lbwe)) - (∑ a ∈ range 11 ×ˢ range 4, ∑ b ∈ range 11 ×ˢ range 4, Lbq a.1 a.2 * softCoulomb (1 / √(Lbw a.1 a.2 + Lbw b.1 b.2)) ‖RR a.1 - RR b.1‖ * Lbq b.1 b.2) / 2 ≤ ∑ i, ∑ j < i, softCoulomb (1 / √(Lbwe + Lbwe)) ‖x i - x j‖
  have m : 1/√(Lbwe+Lbwe) = mu := by rw [show Lbwe+Lbwe = (1/mu)^2 by norm_num [Lbwe,mu], sqrt_sq (by norm_num [mu])]; simp
  have s (A i B j) (y : Space) : soft (1/(Lbw A i+Lbw B j)) (‖y‖^2) = softCoulomb (1/√(Lbw A i+Lbw B j)) ‖y‖ := by
    rw [soft_eq (a:=1/(Lbw A i+Lbw B j)) (one_div_pos.2 (add_pos (pos_pos _) (pos_pos _))).le]; /-> ⊢ softCoulomb √(1 / (Lbw A i + Lbw B j)) ‖y‖ = softCoulomb (1 / √(Lbw A i + Lbw B j)) ‖y‖ -/ simp
  rw [enn_eq]
  --> ⊢ Lbc0 + ∑ i, v (x i) + ∑ i, ∑ j < i, Ws ‖x i - x j‖ ≤ coulomb (nuc 9.5) x + enn 9.5
  simp only [m, sum_product, sum_sub_distrib, sum_const, card_univ, Fintype.card_fin, nsmul_eq_mul, Lbc0, Lbref, dd_eq, s, v, va, Ws, coulomb, nuc, sum_nucleiOf, RR, sum_add_distrib, neg_div, sum_neg_distrib, Nat.cast_ofNat] at o ⊢
  linarith
lemma low (h : Lb.Facts) (o : Ob.Facts) (p : Pair.Facts) : LbE ≤ EE 9.5 := by
  refine (regular_molecule _ _ _).le_groundEnergy_iff_states.2 fun ψ ⟨a,b,hP,hn⟩ => ?_
  --> ψ : (Fin 38 → Space) → ℝ;  x✝ : (molecule 38 19 (nuc 9.5)).IsState ψ;  a : ContDiff ℝ (↑⊤) ψ
  --> b : HasCompactSupport ψ;  hP : (molecule 38 19 (nuc 9.5)).Allowed ψ
  --> hn : ∫ (x : Fin 38 → Space), ψ x ^ 2 = 1  ⊢ LbE ≤ (molecule 38 19 (nuc 9.5)).energy ψ
  have hψ : Test ψ := ⟨a,b⟩
  change Pauli 19 ψ at hP
  have l (s) := lift_spin (up:=19) s (by norm_num) hψ vW (fun k _ => (FT k).rapid) (one h o)
  --> l : ∀ (s : ℕ), (↑(spinCount 38 19 s) * Lbe * ∫ (x : Config 38), ψ x ^ 2) - ∑ a ∈ range ObK, ∑ b ∈ range ObK, LbZ a b * spinRdm₁ 19 ψ s (F a) (F b) ≤ ∑ i with spin 19 i = s, ((∫ (x : Config 38), gradSqOf i ψ x) / 2 + ∫ (x : Config 38), v (x i) * ψ x ^ 2)
  have z (s) : ∑ k ∈ range ObK, ∑ l ∈ range ObK, LbZ k l*spinRdm₁ 19 ψ s (F k) (F l) ≤ ∑ A ∈ range 5, ∑ p ∈ range MM, ∑ q ∈ range MM, LbXm A p q*spinRdm₁ 19 ψ s (hf A p) (hf A q)+Lbtr := by
    refine (qsplit Obm MM (Obdim 4) LbXm _).trans_le (add_le_add (sc fun A hA => sc fun p hp => sc fun q hq => by rw [Fh o hA hp, Fh o hA hq]).le (sle fun k _ => ?_))
    --> k : ℕ;  x✝ : k < Obdim 4
    --> ⊢ spinRdm₁ 19 ψ s (F (Obm + (5 * MM + k))) (F (Obm + (5 * MM + k))) ≤ ∑ i ∈ range Obn2, ObC (Obm + (5 * MM + k)) i * ∑ j ∈ range Obn2, ObC (Obm + (5 * MM + k)) j * ObS i j
    refine (spinRdm₁_le s hP hψ.rapid (FT _).rapid).trans ?_
    --> ⊢ (∫ (y : Space), F (Obm + (5 * MM + k)) y ^ 2) * ∫ (x : Config 38), ψ x ^ 2 ≤ …
    rw [hn, mul_one]; simp only [sq]
    --> ⊢ ∫ (y : Space), F (Obm + (5 * MM + k)) y * F (Obm + (5 * MM + k)) y ≤ …
    refine (ip_quad ξT).trans_le ((Sq _).trans_eq ?_)
    --> ⊢ quad Obn2 ObS (ObC (Obm + (5 * MM + k))) = …
    rw [quad_eq]; /-> ⊢ ∑ i ∈ range Obn2, ObC (Obm + (5 * MM + k)) i * ∑ j ∈ range Obn2, ObS i j * ObC (Obm + (5 * MM + k)) j = … -/ simp only [mul_comm (ObS _ _)]
  have l2 := add_spins (l 0) (l 1)
  --> l2 : (↑(spinCount 38 19 0) * Lbe * ∫ (x : Config 38), ψ x ^ 2) - ∑ a ∈ range ObK, ∑ b ∈ range ObK, LbZ a b * spinRdm₁ 19 ψ 0 (F a) (F b) + ((↑(spinCount 38 19 1) * Lbe * ∫ (x : Config 38), ψ x ^ 2) - ∑ a ∈ range ObK, ∑ b ∈ range ObK, LbZ a b * spinRdm₁ 19 ψ 1 (F a) (F b)) ≤ ∑ i, ((∫ (x : Config 38), gradSqOf i ψ x) / 2 + ∫ (x : Config 38), v (x i) * ψ x ^ 2)
  have s : ∑ A ∈ range 5, (∑ p ∈ range MM, ∑ q ∈ range MM, LbXm A p q*r1 ψ (hf A p) (hf A q)-LbCm A) ≤ _ := (sle fun A hA =>
    sos' hP hψ hn (hf_trial A) (pair_S p hA) (B:=fun p q r s => pB A (p*MM+q) (r*MM+s)) (Q:=LbYQ A) (C:=LbYC A) (X:=LbYX A) (Lbv A) (h.1 A hA).1 (h.1 A hA).2.1 (h.1 A hA).2.2.1 (h.1 A hA).2.2.2).trans (pair_lift p hP hψ)
  --> s : ∑ A ∈ range 5, (∑ p ∈ range MM, ∑ q ∈ range MM, LbXm A p q * r1 ψ (hf A p) (hf A q) - LbCm A) ≤ ∑ i, ∑ j < i, ∫ (x : Fin 38 → Space), Ws ‖x i - x j‖ * ψ x ^ 2
  have i1 (i) : Integrable fun x : Config 38 => v (x i)*ψ x^2 := by unfold v va; /-> ⊢ Integrable (fun x => (∑ A ∈ range 11, (-nZ 9.5 A / ‖x i - RR A‖ + ∑ j ∈ range 4, Lbq A j * softCoulomb (1 / √(Lbwe + Lbw A j)) ‖x i - RR A‖)) * ψ x ^ 2) volume -/ fun_prop
  have i2 (i j) : Integrable fun x : Config 38 => Ws ‖x i-x j‖*ψ x^2 := by unfold Ws; fun_prop
  have i0 : Integrable fun x => Lbc0*ψ x^2 := by fun_prop
  have j1 := integrable_finsetSum univ fun i _ => i1 i
  --> j1 : Integrable (fun a => ∑ i, v (a i) * ψ a ^ 2) volume
  have j2 (i) := integrable_finsetSum (Iio i) fun j _ => i2 i j
  --> j2 : ∀ (i : Fin 38), Integrable (fun a => ∑ i_1 < i, Ws ‖a i - a i_1‖ * ψ a ^ 2) volume
  have j3 := integrable_finsetSum univ fun i _ => j2 i
  --> j3 : Integrable (fun a => ∑ i, ∑ i_1 < i, Ws ‖a i - a i_1‖ * ψ a ^ 2) volume
  have w := (regular_molecule 38 19 (nuc 9.5)).weight
  --> w : Weight (molecule 38 19 (nuc 9.5)).potential
  have k := integral_mono ((i0.add j1).add j3) (w.mul_rapid (hψ.rapid.pow 2)).integrable fun x => by
    --> x : Fin 38 → Space
    --> ⊢ (((fun x => Lbc0 * ψ x ^ 2) + fun a => ∑ i, v (a i) * ψ a ^ 2) + fun a => ∑ i, ∑ i_1 < i, Ws ‖a i - a i_1‖ * ψ a ^ 2) x ≤ (molecule 38 19 (nuc 9.5)).potential x * ψ x ^ 2
    simpa only [Pi.add_apply, molecule, add_mul, sum_mul] using mul_le_mul_of_nonneg_right (ons x) (sq_nonneg (ψ x))
  --> k : ∫ (x : Fin 38 → Space), (((fun x => Lbc0 * ψ x ^ 2) + fun a => ∑ i, v (a i) * ψ a ^ 2) + fun a => ∑ i, ∑ i_1 < i, Ws ‖a i - a i_1‖ * ψ a ^ 2) x ≤ ∫ (x : Fin 38 → Space), (molecule 38 19 (nuc 9.5)).potential x * ψ x ^ 2
  rw [integral_add' (i0.add j1) j3, integral_add' i0 j1, integral_finsetSum _ fun i _ => i1 i, integral_finsetSum _ fun i _ => j2 i, integral_const_mul, hn] at k
  --> k : (Lbc0 * 1 + ∑ i, ∫ (a : Config 38), v (a i) * ψ a ^ 2) + ∑ i, ∫ (a : Config 38), … ≤ …
  simp only [integral_finsetSum _ fun j _ => i2 _ j] at k
  --> k : … + ∑ x, ∑ i < x, ∫ (a : Config 38), Ws ‖a x - a i‖ * ψ a ^ 2 ≤ …
  rw [energy_eq w hψ.trial, LbE]
  --> ⊢ 38 * Lbe - 2 * Lbtr - ∑ A ∈ range 5, LbCm A + Lbc0 ≤ ∑ i, (∫ (x : Config 38), gradSqOf i ψ x) / (2 * (molecule 38 19 (nuc 9.5)).mass i) + ∫ (x : Fin 38 → Space), (molecule 38 19 (nuc 9.5)).potential x * ψ x ^ 2
  rw [show spinCount 38 19 0 = 19 from rfl, show spinCount 38 19 1 = 19 from rfl, hn] at l2
  --> l2 : ↑19 * Lbe * 1 - … + (↑19 * Lbe * 1 - …) ≤ …
  simp only [r1, mul_add, sum_add_distrib, sum_sub_distrib, Nat.cast_ofNat, show ∀ i, (molecule 38 19 (nuc 9.5)).mass i = 1 from fun _ => rfl, mul_one] at l2 s ⊢
  --> l2 : 19 * Lbe - … + (19 * Lbe - …) ≤ ∑ x, (∫ (x_1 : Config 38), gradSqOf x ψ x_1) / 2 + ∑ x, ∫ (x_1 : Config 38), v (x_1 x) * ψ x_1 ^ 2
  --> s : ∑ x ∈ range 5, ∑ x_1 ∈ range MM, ∑ x_2 ∈ range MM, LbXm x x_1 x_2 * spinRdm₁ 19 ψ 0 (hf x x_1) (hf x x_2) + ∑ x ∈ range 5, ∑ x_1 ∈ range MM, ∑ x_2 ∈ range MM, LbXm x x_1 x_2 * spinRdm₁ 19 ψ 1 (hf x x_1) (hf x x_2) - ∑ x ∈ range 5, LbCm x ≤ …
  --> ⊢ … ≤ ∑ x, (∫ (x_1 : Config 38), gradSqOf x ψ x_1) / 2 + …
  linarith [z 0, z 1]
end W.NLb
end
end

-- Module Hc
def Hc.Facts : Prop :=
  (∀ «i» : ℕ, «i» < (19 : ℕ) → ((0 : ℝ) < (Numerics.«HcW» «i» «i»))) ∧
  ((Numerics.«HcE») < (0 : ℝ)) ∧
  True
section
noncomputable section
namespace W.NHc
open QM Numerics Real Finset
def b (p : ℕ) := gs (Hca p) (pt (HcX p))
lemma ap (p) : 0<Hca p := pos_pos _
lemma ap2 (p q) : 0<Hca p+Hca q := add_pos (ap p) (ap q)
@[fun_prop] lemma bt (p) : Trial (b p) := gs_trial (ap p)
lemma De (p q) : HcD p q = ‖pt (HcX p)-pt (HcX q)‖^2 := dd_eq ..
lemma bb (p q x) : b p x*b q x = ek (Hca p) (Hca q) (HcD p q)*gs (Hca p+Hca q) (pt (HcM p q)) x := by
  rw [b, b, gs_mul (ap2 p q), De]; /-> ⊢ ek (Hca p) (Hca q) (‖pt (HcX p) - pt (HcX q)‖ ^ 2) * gs (Hca p + Hca q) (md (Hca p) (Hca q) (pt (HcX p)) (pt (HcX q))) x = ek (Hca p) (Hca q) (‖pt (HcX p) - pt (HcX q)‖ ^ 2) * gs (Hca p + Hca q) (pt (HcM p q)) x -/ rfl
lemma ge (p q r s) : ∫ x, ∫ y, (b p x*b q x)*(b r y*b s y)/‖x-y‖ = Hcg p q r s := by
  have e (a b c d r : ℝ) : a*b*(c*d)/r = a*c*(b*d/r) := by ring
  have i {a b : ℝ} (_ : 0<a) (_ : 0<b) : 1/(1/a+1/b) = a*b/(a+b) := by field_simp; /-> ⊢ a + b = b + a -/ ring
  simp only [bb, e, integral_const_mul]; rw [gs_cou (ap2 _ _) (ap2 _ _)]
  --> ⊢ ek (Hca p) (Hca q) (HcD p q) * ek (Hca r) (Hca s) (HcD r s) * cou (Hca p + Hca q) (Hca r + Hca s) (‖pt (HcM p q) - pt (HcM r s)‖ ^ 2) = Hcg p q r s
  simp only [Hcg, HcI, i (ap2 _ _) (ap2 _ _), cou, HcS, ov, dd_eq, pt]; ring
lemma he (p q) : form₁ (fun y => -((nuc 6).map fun n => n.1/‖y-n.2‖).sum) (b p) (b q) = Hch p q := by
  simp only [nuc, sum_nucleiOf]
  --> ⊢ form₁ (fun y => -∑ x ∈ range 11, nZ 6 x / ‖y - !₂[nX x 0, nX x 1, nX x 2]‖) (b p) (b q) = Hch p q
  rw [b, form_gs (by fun_prop) (ap p) (bt q)]
  --> ⊢ ∫ (x : Space), (tg (Hca p) (pt (HcX p)) x + (-∑ x_1 ∈ range 11, nZ 6 x_1 / ‖x - !₂[nX x_1 0, nX x_1 1, nX x_1 2]‖) * gs (Hca p) (pt (HcX p)) x) * b q x = Hch p q
  have t := tg_trial (A:=pt (HcX p)) (ap p)
  --> t : Trial (tg (Hca p) (pt (HcX p)))
  have e (x) : (tg (Hca p) (pt (HcX p)) x + (-∑ a ∈ range 11, nZ 6 a/‖x-RR a‖)*b p x)*b q x = tg (Hca p) (pt (HcX p)) x*b q x - ∑ a ∈ range 11, nZ 6 a*(1/‖x-RR a‖*(b p x*b q x)) := by
    simp only [sub_mul, neg_mul, sum_mul, ← sub_eq_add_neg]; congr 1; /-> ⊢ ∑ i ∈ range 11, nZ 6 i / ‖x - RR i‖ * b p x * b q x = … -/ exact sc fun _ _ => by ring
  refine (integral_congr_ae (.of_forall e)).trans ?_
  --> ⊢ ∫ (a : Space), tg (Hca p) (pt (HcX p)) a * b q a - ∑ a_1 ∈ range 11, nZ 6 a_1 * (1 / ‖a - RR a_1‖ * (b p a * b q a)) = Hch p q
  rw [integral_sub (by fun_prop) (by fun_prop), isum _ fun _ _ => by fun_prop, Hch]
  --> ⊢ (∫ (a : Space), tg (Hca p) (pt (HcX p)) a * b q a) - ∑ i ∈ range 11, nZ 6 i * ∫ (x : Space), 1 / ‖x - RR i‖ * (b p x * b q x) = kin (Hca p) (Hca q) (HcD p q) - ∑ A ∈ range 11, nZ 6 A * (HcS p q * soft (Hca p + Hca q) (dd (HcM p q 0) (HcM p q 1) (HcM p q 2) (nX A 0) (nX A 1) (nX A 2)))
  congr 1
  --> ⊢ ∫ (a : Space), tg (Hca p) (pt (HcX p)) a * b q a = kin (Hca p) (Hca q) (HcD p q)
  · rw [De]; /-> ⊢ ∫ (a : Space), tg (Hca p) (pt (HcX p)) a * b q a = kin (Hca p) (Hca q) (‖pt (HcX p) - pt (HcX q)‖ ^ 2) -/ exact tgg (ap p) (ap q)
  --> ⊢ ∑ i ∈ range 11, nZ 6 i * ∫ (x : Space), 1 / ‖x - RR i‖ * (b p x * b q x) = ∑ A ∈ range 11, nZ 6 A * (HcS p q * soft (Hca p + Hca q) (dd (HcM p q 0) (HcM p q 1) (HcM p q 2) (nX A 0) (nX A 1) (nX A 2)))
  refine sc fun a _ => ?_
  --> a : ℕ;  x✝ : a < 11
  --> ⊢ nZ 6 a * ∫ (x : Space), 1 / ‖x - RR a‖ * (b p x * b q x) = nZ 6 a * (HcS p q * soft (Hca p + Hca q) (dd (HcM p q 0) (HcM p q 1) (HcM p q 2) (nX a 0) (nX a 1) (nX a 2)))
  have r (x : Space) (c d : ℝ) := mul_left_comm (1/‖x-RR a‖) c d
  --> r : ∀ (x : Space) (c d : ℝ), 1 / ‖x - RR a‖ * (c * d) = c * (1 / ‖x - RR a‖ * d)
  simp only [bb, r]; simp only [integral_const_mul, gs_nuc (ap2 p q), HcS, ov, dd_eq, mul_assoc]; /-> ⊢ nZ 6 a * (ek (Hca p) (Hca q) (HcD p q) * (vol (Hca p + Hca q) * soft (Hca p + Hca q) (‖pt (HcM p q) - RR a‖ ^ 2))) = nZ 6 a * (ek (Hca p) (Hca q) (HcD p q) * (vol (Hca p + Hca q) * soft (Hca p + Hca q) (‖!₂[HcM p q 0, HcM p q 1, HcM p q 2] - !₂[nX a 0, nX a 1, nX a 2]‖ ^ 2))) -/ rfl
lemma up (h : Hc.Facts) : EE 6 ≤ HcE := by
  have o : Orbitals 19 (combine HcN b HcU) := orbitals_of_gramSchmidt (fun p _ => bt p) HcS HcC HcW
    (fun p _ q _ => by rw [HcS, De]; exact gg (ap2 p q)) (fun j _ i _ => by rw [HcW]) (fun i p => by rw [HcU]) h.1
  obtain ⟨t,p,n⟩ := occupy_spec (N:=38) o o rfl
  --> t : Trial (occupy 38 19 (combine HcN b HcU) (combine HcN b HcU))
  --> p : Pauli 19 (occupy 38 19 (combine HcN b HcU) (combine HcN b HcU))
  --> n : ∫ (x : Config 38), occupy 38 19 (combine HcN b HcU) (combine HcN b HcU) x ^ 2 = 1
  refine (regular_molecule _ _ _).groundEnergy_le ((smoothable_pauli 19).admits t p) (by rw [n]; norm_num) (le_of_eq ?_)
  --> ⊢ (molecule 38 19 (nuc 6)).energy (occupy 38 19 (combine HcN b HcU) (combine HcN b HcU)) = HcE * ∫ (x : Config 38), occupy 38 19 (combine HcN b HcU) (combine HcN b HcU) x ^ 2
  rw [n, mul_one, ← form_self, (elements_molecule 38 19 _).density (P:=HcP) (Q:=HcP) (fun p _ => bt p) o o rfl (fun _ _ => rfl) (fun _ _ => rfl)]
  --> ⊢ nuclearRepulsion (nuc 6) + ∑ p ∈ range HcN, ∑ q ∈ range HcN, (HcP p q + HcP p q) * form₁ (fun y => -(List.map (fun n => n.1 / ‖y - n.2‖) (nuc 6)).sum) (b p) (b q) + (∑ p ∈ range HcN, ∑ q ∈ range HcN, ∑ r ∈ range HcN, ∑ s ∈ range HcN, ((HcP p q + HcP p q) * (HcP r s + HcP r s) - HcP p s * HcP q r - HcP p s * HcP q r) * ∫ (y : Space) (z : Space), (b p * b q) y * (b r * b s) z / ‖y - z‖) / 2 = HcE
  simp only [he, Pi.mul_apply, ge, enn_eq, HcE]
  congr 2
  --> ⊢ ∑ x ∈ range HcN, ∑ x_1 ∈ range HcN, ∑ x_2 ∈ range HcN, ∑ x_3 ∈ range HcN, ((HcP x x_1 + HcP x x_1) * (HcP x_2 x_3 + HcP x_2 x_3) - HcP x x_3 * HcP x_1 x_2 - HcP x x_3 * HcP x_1 x_2) * Hcg x x_1 x_2 x_3 = ∑ p ∈ range HcN, ∑ r ∈ range (p + 1), tw p r * HcJ p r
  have P (p q) : HcP p q = HcP q p := sc fun _ _ => mul_comm _ _
  have g1 (p q r s) : Hcg p q r s = Hcg p q s r := by simp only [← ge, mul_comm (b r _)]
  have g2 (p q r s) : Hcg p q r s = Hcg r s p q := by simp only [Hcg, dd_eq]; /-> ⊢ HcS p q * HcS r s * soft (1 / (HcI p q + HcI r s)) (‖!₂[HcM p q 0, HcM p q 1, HcM p q 2] - !₂[HcM r s 0, HcM r s 1, HcM r s 2]‖ ^ 2) = HcS r s * HcS p q * soft (1 / (HcI r s + HcI p q)) (‖!₂[HcM r s 0, HcM r s 1, HcM r s 2] - !₂[HcM p q 0, HcM p q 1, HcM p q 2]‖ ^ 2) -/ rw [norm_sub_rev, add_comm, mul_comm (HcS p q)]
  have w1 (p q r s) : Hcw p q r s = Hcw p q s r := by rw [Hcw, Hcw, g1 p q s r, P s r]; /-> ⊢ (4 * HcP p q * HcP r s - HcP p s * HcP q r - HcP p r * HcP q s) * Hcg p q r s = (4 * HcP p q * HcP r s - HcP p r * HcP q s - HcP p s * HcP q r) * Hcg p q r s -/ ring
  have w2 (p q r s) : Hcw p q r s = Hcw r s p q := by rw [Hcw, Hcw, g2 r s p q, P r q, P s p, P r p, P s q]; /-> ⊢ (4 * HcP p q * HcP r s - HcP p s * HcP q r - HcP p r * HcP q s) * Hcg p q r s = (4 * HcP r s * HcP p q - HcP q r * HcP p s - HcP p r * HcP q s) * Hcg p q r s -/ ring
  have w3 (p q r s) : Hcw p q r s = Hcw q p r s := by rw [w2, w1, w2]
  trans S4 HcN Hcw
  --> ⊢ … = S4 HcN Hcw
  · have := s34 (M:=HcN) fun p q r s => HcP p s*HcP q r*Hcg p q r s
    --> this : (S4 HcN fun p q r s => HcP p s * HcP q r * Hcg p q r s) = S4 HcN fun p q r s => HcP p r * HcP q s * Hcg p q s r
    refine add_right_cancel (b:=S4 HcN fun p q r s => HcP p s*HcP q r*Hcg p q r s) ?_
    --> ⊢ (… + S4 HcN fun p q r s => HcP p s * HcP q r * Hcg p q r s) = S4 HcN Hcw + S4 HcN fun p q r s => HcP p s * HcP q r * Hcg p q r s
    conv_rhs => rw [this]
    --> ⊢ … = S4 HcN Hcw + S4 HcN fun p q r s => HcP p r * HcP q s * Hcg p q s r
    refine (s4a _ _).trans (.trans ?_ (s4a _ _).symm)
    --> ⊢ (S4 HcN fun p q r s => ((HcP p q + HcP p q) * (HcP r s + HcP r s) - HcP p s * HcP q r - HcP p s * HcP q r) * Hcg p q r s + HcP p s * HcP q r * Hcg p q r s) = S4 HcN fun p q r s => Hcw p q r s + HcP p r * HcP q s * Hcg p q s r
    exact s4c fun p _ q _ r _ s _ => by rw [Hcw, g1 p q s r]; /-> p : ℕ;  x✝³ : p < HcN;  q : ℕ;  x✝² : q < HcN;  r : ℕ;  x✝¹ : r < HcN;  s : ℕ;  x✝ : s < HcN  ⊢ … = (4 * HcP p q * HcP r s - HcP p s * HcP q r - HcP p r * HcP q s) * Hcg p q r s + HcP p r * HcP q s * Hcg p q r s -/ ring
  --> ⊢ S4 HcN Hcw = ∑ p ∈ range HcN, ∑ r ∈ range (p + 1), tw p r * HcJ p r
  let J p r := ∑ q ∈ range (p+1), tw p q*∑ s ∈ range (r+1), tw r s*Hcw p q r s
  trans ∑ p ∈ range HcN, ∑ r ∈ range HcN, J p r
  --> ⊢ S4 HcN Hcw = ∑ p ∈ range HcN, ∑ r ∈ range HcN, J p r
  · rw [S4, ← tri HcN _ fun p q => sc fun r _ => sc fun s _ => w3 p q r s]
    --> ⊢ ∑ i ∈ range HcN, ∑ j ∈ range (i + 1), tw i j * ∑ i_1 ∈ range HcN, ∑ i_2 ∈ range HcN, Hcw i j i_1 i_2 = …
    refine sc fun p _ => .trans (sc fun q _ => ?_) sum_comm
    --> p : ℕ;  x✝¹ : p < HcN;  q : ℕ;  x✝ : q < p + 1
    --> ⊢ tw p q * ∑ i ∈ range HcN, ∑ i_1 ∈ range HcN, Hcw p q i i_1 = ∑ y ∈ range HcN, tw p q * ∑ s ∈ range (y + 1), tw y s * Hcw p q y s
    rw [← tri HcN _ (w1 p q), mul_sum]
  --> ⊢ ∑ p ∈ range HcN, ∑ r ∈ range HcN, J p r = ∑ p ∈ range HcN, ∑ r ∈ range (p + 1), tw p r * HcJ p r
  rw [← tri HcN J fun p r => by simp only [J, mul_sum]; rw [sum_comm]; /-> p r : ℕ  ⊢ ∑ y ∈ range (r + 1), ∑ x ∈ range (p + 1), tw p x * (tw r y * Hcw p x r y) = ∑ x ∈ range (r + 1), ∑ i ∈ range (p + 1), tw r x * (tw p i * Hcw r x p i) -/ exact sc fun s _ => sc fun q _ => by rw [w2 p q]; /-> s : ℕ;  x✝¹ : s < r + 1;  q : ℕ;  x✝ : q < p + 1  ⊢ tw p q * (tw r s * Hcw r s p q) = tw r s * (tw p q * Hcw r s p q) -/ ring]
  --> ⊢ ∑ i ∈ range HcN, ∑ j ∈ range (i + 1), tw i j * J i j = ∑ p ∈ range HcN, ∑ r ∈ range (p + 1), tw p r * HcJ p r
  exact sc fun p _ => sc fun r _ => by rw [HcJ, if_neg (by omega)]
end W.NHc
end
end

-- Module Hn
def Hn.Facts : Prop :=
  (∀ «i» : ℕ, «i» < (19 : ℕ) → ((0 : ℝ) < (Numerics.«HnW» «i» «i»))) ∧
  ((Numerics.«HnE») < (0 : ℝ)) ∧
  True
section
noncomputable section
namespace W.NHn
open QM Numerics Real Finset
def b (p : ℕ) := gs (Hna p) (pt (HnX p))
lemma ap (p) : 0<Hna p := pos_pos _
lemma ap2 (p q) : 0<Hna p+Hna q := add_pos (ap p) (ap q)
@[fun_prop] lemma bt (p) : Trial (b p) := gs_trial (ap p)
lemma De (p q) : HnD p q = ‖pt (HnX p)-pt (HnX q)‖^2 := dd_eq ..
lemma bb (p q x) : b p x*b q x = ek (Hna p) (Hna q) (HnD p q)*gs (Hna p+Hna q) (pt (HnM p q)) x := by
  rw [b, b, gs_mul (ap2 p q), De]; /-> ⊢ ek (Hna p) (Hna q) (‖pt (HnX p) - pt (HnX q)‖ ^ 2) * gs (Hna p + Hna q) (md (Hna p) (Hna q) (pt (HnX p)) (pt (HnX q))) x = ek (Hna p) (Hna q) (‖pt (HnX p) - pt (HnX q)‖ ^ 2) * gs (Hna p + Hna q) (pt (HnM p q)) x -/ rfl
lemma ge (p q r s) : ∫ x, ∫ y, (b p x*b q x)*(b r y*b s y)/‖x-y‖ = Hng p q r s := by
  have e (a b c d r : ℝ) : a*b*(c*d)/r = a*c*(b*d/r) := by ring
  have i {a b : ℝ} (_ : 0<a) (_ : 0<b) : 1/(1/a+1/b) = a*b/(a+b) := by field_simp; ring
  simp only [bb, e, integral_const_mul]; rw [gs_cou (ap2 _ _) (ap2 _ _)]
  --> ⊢ ek (Hna p) (Hna q) (HnD p q) * ek (Hna r) (Hna s) (HnD r s) * cou (Hna p + Hna q) (Hna r + Hna s) (‖pt (HnM p q) - pt (HnM r s)‖ ^ 2) = Hng p q r s
  simp only [Hng, HnI, i (ap2 _ _) (ap2 _ _), cou, HnS, ov, dd_eq, pt]; ring
lemma he (p q) : form₁ (fun y => -((nuc 7).map fun n => n.1/‖y-n.2‖).sum) (b p) (b q) = Hnh p q := by
  simp only [nuc, sum_nucleiOf]
  --> ⊢ form₁ (fun y => -∑ x ∈ range 11, nZ 7 x / ‖y - !₂[nX x 0, nX x 1, nX x 2]‖) (b p) (b q) = Hnh p q
  rw [b, form_gs (by fun_prop) (ap p) (bt q)]
  --> ⊢ ∫ (x : Space), (tg (Hna p) (pt (HnX p)) x + (-∑ x_1 ∈ range 11, nZ 7 x_1 / ‖x - !₂[nX x_1 0, nX x_1 1, nX x_1 2]‖) * gs (Hna p) (pt (HnX p)) x) * b q x = Hnh p q
  have t := tg_trial (A:=pt (HnX p)) (ap p)
  --> t : Trial (tg (Hna p) (pt (HnX p)))
  have e (x) : (tg (Hna p) (pt (HnX p)) x + (-∑ a ∈ range 11, nZ 7 a/‖x-RR a‖)*b p x)*b q x = tg (Hna p) (pt (HnX p)) x*b q x - ∑ a ∈ range 11, nZ 7 a*(1/‖x-RR a‖*(b p x*b q x)) := by
    simp only [sub_mul, neg_mul, sum_mul, ← sub_eq_add_neg]; congr 1; /-> ⊢ ∑ i ∈ range 11, nZ 7 i / ‖x - RR i‖ * b p x * b q x = … -/ exact sc fun _ _ => by ring
  refine (integral_congr_ae (.of_forall e)).trans ?_
  --> ⊢ ∫ (a : Space), tg (Hna p) (pt (HnX p)) a * b q a - ∑ a_1 ∈ range 11, nZ 7 a_1 * (1 / ‖a - RR a_1‖ * (b p a * b q a)) = Hnh p q
  rw [integral_sub (by fun_prop) (by fun_prop), isum _ fun _ _ => by fun_prop, Hnh]
  --> ⊢ (∫ (a : Space), tg (Hna p) (pt (HnX p)) a * b q a) - ∑ i ∈ range 11, nZ 7 i * ∫ (x : Space), 1 / ‖x - RR i‖ * (b p x * b q x) = kin (Hna p) (Hna q) (HnD p q) - ∑ A ∈ range 11, nZ 7 A * (HnS p q * soft (Hna p + Hna q) (dd (HnM p q 0) (HnM p q 1) (HnM p q 2) (nX A 0) (nX A 1) (nX A 2)))
  congr 1
  --> ⊢ ∫ (a : Space), tg (Hna p) (pt (HnX p)) a * b q a = kin (Hna p) (Hna q) (HnD p q)
  · rw [De]; /-> ⊢ ∫ (a : Space), tg (Hna p) (pt (HnX p)) a * b q a = kin (Hna p) (Hna q) (‖pt (HnX p) - pt (HnX q)‖ ^ 2) -/ exact tgg (ap p) (ap q)
  --> ⊢ ∑ i ∈ range 11, nZ 7 i * ∫ (x : Space), 1 / ‖x - RR i‖ * (b p x * b q x) = ∑ A ∈ range 11, nZ 7 A * (HnS p q * soft (Hna p + Hna q) (dd (HnM p q 0) (HnM p q 1) (HnM p q 2) (nX A 0) (nX A 1) (nX A 2)))
  refine sc fun a _ => ?_
  --> a : ℕ;  x✝ : a < 11
  --> ⊢ nZ 7 a * ∫ (x : Space), 1 / ‖x - RR a‖ * (b p x * b q x) = nZ 7 a * (HnS p q * soft (Hna p + Hna q) (dd (HnM p q 0) (HnM p q 1) (HnM p q 2) (nX a 0) (nX a 1) (nX a 2)))
  have r (x : Space) (c d : ℝ) := mul_left_comm (1/‖x-RR a‖) c d
  --> r : ∀ (x : Space) (c d : ℝ), 1 / ‖x - RR a‖ * (c * d) = c * (1 / ‖x - RR a‖ * d)
  simp only [bb, r]; simp only [integral_const_mul, gs_nuc (ap2 p q), HnS, ov, dd_eq, mul_assoc]; /-> ⊢ nZ 7 a * (ek (Hna p) (Hna q) (HnD p q) * (vol (Hna p + Hna q) * soft (Hna p + Hna q) (‖pt (HnM p q) - RR a‖ ^ 2))) = nZ 7 a * (ek (Hna p) (Hna q) (HnD p q) * (vol (Hna p + Hna q) * soft (Hna p + Hna q) (‖!₂[HnM p q 0, HnM p q 1, HnM p q 2] - !₂[nX a 0, nX a 1, nX a 2]‖ ^ 2))) -/ rfl
lemma up (h : Hn.Facts) : EE 7 ≤ HnE := by
  have o : Orbitals 19 (combine HnN b HnU) := orbitals_of_gramSchmidt (fun p _ => bt p) HnS HnC HnW
    (fun p _ q _ => by rw [HnS, De]; exact gg (ap2 p q)) (fun j _ i _ => by rw [HnW]) (fun i p => by rw [HnU]) h.1
  obtain ⟨t,p,n⟩ := occupy_spec (N:=38) o o rfl
  --> t : Trial (occupy 38 19 (combine HnN b HnU) (combine HnN b HnU))
  --> p : Pauli 19 (occupy 38 19 (combine HnN b HnU) (combine HnN b HnU))
  --> n : ∫ (x : Config 38), occupy 38 19 (combine HnN b HnU) (combine HnN b HnU) x ^ 2 = 1
  refine (regular_molecule _ _ _).groundEnergy_le ((smoothable_pauli 19).admits t p) (by rw [n]; norm_num) (le_of_eq ?_)
  --> ⊢ (molecule 38 19 (nuc 7)).energy (occupy 38 19 (combine HnN b HnU) (combine HnN b HnU)) = HnE * ∫ (x : Config 38), occupy 38 19 (combine HnN b HnU) (combine HnN b HnU) x ^ 2
  rw [n, mul_one, ← form_self, (elements_molecule 38 19 _).density (P:=HnP) (Q:=HnP) (fun p _ => bt p) o o rfl (fun _ _ => rfl) (fun _ _ => rfl)]
  --> ⊢ nuclearRepulsion (nuc 7) + ∑ p ∈ range HnN, ∑ q ∈ range HnN, (HnP p q + HnP p q) * form₁ (fun y => -(List.map (fun n => n.1 / ‖y - n.2‖) (nuc 7)).sum) (b p) (b q) + (∑ p ∈ range HnN, ∑ q ∈ range HnN, ∑ r ∈ range HnN, ∑ s ∈ range HnN, ((HnP p q + HnP p q) * (HnP r s + HnP r s) - HnP p s * HnP q r - HnP p s * HnP q r) * ∫ (y : Space) (z : Space), (b p * b q) y * (b r * b s) z / ‖y - z‖) / 2 = HnE
  simp only [he, Pi.mul_apply, ge, enn_eq, HnE]
  congr 2
  --> ⊢ ∑ x ∈ range HnN, ∑ x_1 ∈ range HnN, ∑ x_2 ∈ range HnN, ∑ x_3 ∈ range HnN, ((HnP x x_1 + HnP x x_1) * (HnP x_2 x_3 + HnP x_2 x_3) - HnP x x_3 * HnP x_1 x_2 - HnP x x_3 * HnP x_1 x_2) * Hng x x_1 x_2 x_3 = ∑ p ∈ range HnN, ∑ r ∈ range (p + 1), tw p r * HnJ p r
  have P (p q) : HnP p q = HnP q p := sc fun _ _ => mul_comm _ _
  have g1 (p q r s) : Hng p q r s = Hng p q s r := by simp only [← ge, mul_comm (b r _)]
  have g2 (p q r s) : Hng p q r s = Hng r s p q := by simp only [Hng, dd_eq]; /-> ⊢ HnS p q * HnS r s * soft (1 / (HnI p q + HnI r s)) (‖!₂[HnM p q 0, HnM p q 1, HnM p q 2] - !₂[HnM r s 0, HnM r s 1, HnM r s 2]‖ ^ 2) = HnS r s * HnS p q * soft (1 / (HnI r s + HnI p q)) (‖!₂[HnM r s 0, HnM r s 1, HnM r s 2] - !₂[HnM p q 0, HnM p q 1, HnM p q 2]‖ ^ 2) -/ rw [norm_sub_rev, add_comm, mul_comm (HnS p q)]
  have w1 (p q r s) : Hnw p q r s = Hnw p q s r := by rw [Hnw, Hnw, g1 p q s r, P s r]; /-> ⊢ (4 * HnP p q * HnP r s - HnP p s * HnP q r - HnP p r * HnP q s) * Hng p q r s = (4 * HnP p q * HnP r s - HnP p r * HnP q s - HnP p s * HnP q r) * Hng p q r s -/ ring
  have w2 (p q r s) : Hnw p q r s = Hnw r s p q := by rw [Hnw, Hnw, g2 r s p q, P r q, P s p, P r p, P s q]; /-> ⊢ (4 * HnP p q * HnP r s - HnP p s * HnP q r - HnP p r * HnP q s) * Hng p q r s = (4 * HnP r s * HnP p q - HnP q r * HnP p s - HnP p r * HnP q s) * Hng p q r s -/ ring
  have w3 (p q r s) : Hnw p q r s = Hnw q p r s := by rw [w2, w1, w2]
  trans S4 HnN Hnw
  --> ⊢ … = S4 HnN Hnw
  · have := s34 (M:=HnN) fun p q r s => HnP p s*HnP q r*Hng p q r s
    --> this : (S4 HnN fun p q r s => HnP p s * HnP q r * Hng p q r s) = S4 HnN fun p q r s => HnP p r * HnP q s * Hng p q s r
    refine add_right_cancel (b:=S4 HnN fun p q r s => HnP p s*HnP q r*Hng p q r s) ?_
    --> ⊢ (… + S4 HnN fun p q r s => HnP p s * HnP q r * Hng p q r s) = S4 HnN Hnw + S4 HnN fun p q r s => HnP p s * HnP q r * Hng p q r s
    conv_rhs => rw [this]
    --> ⊢ … = S4 HnN Hnw + S4 HnN fun p q r s => HnP p r * HnP q s * Hng p q s r
    refine (s4a _ _).trans (.trans ?_ (s4a _ _).symm)
    --> ⊢ (S4 HnN fun p q r s => ((HnP p q + HnP p q) * (HnP r s + HnP r s) - HnP p s * HnP q r - HnP p s * HnP q r) * Hng p q r s + HnP p s * HnP q r * Hng p q r s) = S4 HnN fun p q r s => Hnw p q r s + HnP p r * HnP q s * Hng p q s r
    exact s4c fun p _ q _ r _ s _ => by rw [Hnw, g1 p q s r]; /-> p : ℕ;  x✝³ : p < HnN;  q : ℕ;  x✝² : q < HnN;  r : ℕ;  x✝¹ : r < HnN;  s : ℕ;  x✝ : s < HnN  ⊢ … = (4 * HnP p q * HnP r s - HnP p s * HnP q r - HnP p r * HnP q s) * Hng p q r s + HnP p r * HnP q s * Hng p q r s -/ ring
  --> ⊢ S4 HnN Hnw = ∑ p ∈ range HnN, ∑ r ∈ range (p + 1), tw p r * HnJ p r
  let J p r := ∑ q ∈ range (p+1), tw p q*∑ s ∈ range (r+1), tw r s*Hnw p q r s
  trans ∑ p ∈ range HnN, ∑ r ∈ range HnN, J p r
  --> ⊢ S4 HnN Hnw = ∑ p ∈ range HnN, ∑ r ∈ range HnN, J p r
  · rw [S4, ← tri HnN _ fun p q => sc fun r _ => sc fun s _ => w3 p q r s]
    --> ⊢ ∑ i ∈ range HnN, ∑ j ∈ range (i + 1), tw i j * ∑ i_1 ∈ range HnN, ∑ i_2 ∈ range HnN, Hnw i j i_1 i_2 = …
    refine sc fun p _ => .trans (sc fun q _ => ?_) sum_comm
    --> p : ℕ;  x✝¹ : p < HnN;  q : ℕ;  x✝ : q < p + 1
    --> ⊢ tw p q * ∑ i ∈ range HnN, ∑ i_1 ∈ range HnN, Hnw p q i i_1 = ∑ y ∈ range HnN, tw p q * ∑ s ∈ range (y + 1), tw y s * Hnw p q y s
    rw [← tri HnN _ (w1 p q), mul_sum]
  --> ⊢ ∑ p ∈ range HnN, ∑ r ∈ range HnN, J p r = ∑ p ∈ range HnN, ∑ r ∈ range (p + 1), tw p r * HnJ p r
  rw [← tri HnN J fun p r => by simp only [J, mul_sum]; rw [sum_comm]; /-> p r : ℕ  ⊢ ∑ y ∈ range (r + 1), ∑ x ∈ range (p + 1), tw p x * (tw r y * Hnw p x r y) = ∑ x ∈ range (r + 1), ∑ i ∈ range (p + 1), tw r x * (tw p i * Hnw r x p i) -/ exact sc fun s _ => sc fun q _ => by rw [w2 p q]; /-> s : ℕ;  x✝¹ : s < r + 1;  q : ℕ;  x✝ : q < p + 1  ⊢ tw p q * (tw r s * Hnw r s p q) = tw r s * (tw p q * Hnw r s p q) -/ ring]
  --> ⊢ ∑ i ∈ range HnN, ∑ j ∈ range (i + 1), tw i j * J i j = ∑ p ∈ range HnN, ∑ r ∈ range (p + 1), tw p r * HnJ p r
  exact sc fun p _ => sc fun r _ => by rw [HnJ, if_neg (by omega)]
end W.NHn
end
end

-- Module Main
def Main.Facts : Prop :=
  ((((Numerics.«LbE» - Numerics.«HnE») / (2.5 : ℝ))) ≥ (-(29.2085 : ℝ))) ∧
  ((((Numerics.«HcE» - Numerics.«LaE») / (2.6 : ℝ))) < (-(4.6361 : ℝ))) ∧
  True
theorem Facts.Pair (h : _root_.Facts) : Pair.Facts :=
  ⟨h.1, h.2.1, h.2.2.1, h.2.2.2.1, h.2.2.2.2.1, h.2.2.2.2.2.1, h.2.2.2.2.2.2.1, trivial⟩
theorem Facts.Oa (h : _root_.Facts) : Oa.Facts := …  -- left out, as it's much like another proof
theorem Facts.La (h : _root_.Facts) : La.Facts :=
  ⟨h.2.2.2.2.2.2.2.2.2.2.2.2.1, h.2.2.2.2.2.2.2.2.2.2.2.2.2.1, h.2.2.2.2.2.2.2.2.2.2.2.2.2.2.1, h.2.2.2.2.2.2.2.2.2.2.2.2.2.2.2.1, h.2.2.2.2.2.2.2.2.2.2.2.2.2.2.2.2.1, h.2.2.2.2.2.2.2.2.2.2.2.2.2.2.2.2.2.1, trivial⟩
theorem Facts.Ob (h : _root_.Facts) : Ob.Facts :=
  ⟨h.2.2.2.2.2.2.2.2.2.2.2.2.2.2.2.2.2.2.1, h.2.2.2.2.2.2.2.2.2.2.2.2.2.2.2.2.2.2.2.1, h.2.2.2.2.2.2.2.2.2.2.2.2.2.2.2.2.2.2.2.2.1, h.2.2.2.2.2.2.2.2.2.2.2.2.2.2.2.2.2.2.2.2.2.1, h.2.2.2.2.2.2.2.2.2.2.2.2.2.2.2.2.2.2.2.2.2.2.1, trivial⟩
theorem Facts.Lb (h : _root_.Facts) : Lb.Facts :=
  ⟨h.2.2.2.2.2.2.2.2.2.2.2.2.2.2.2.2.2.2.2.2.2.2.2.1, h.2.2.2.2.2.2.2.2.2.2.2.2.2.2.2.2.2.2.2.2.2.2.2.2.1, h.2.2.2.2.2.2.2.2.2.2.2.2.2.2.2.2.2.2.2.2.2.2.2.2.2.1, h.2.2.2.2.2.2.2.2.2.2.2.2.2.2.2.2.2.2.2.2.2.2.2.2.2.2.1, h.2.2.2.2.2.2.2.2.2.2.2.2.2.2.2.2.2.2.2.2.2.2.2.2.2.2.2.1, h.2.2.2.2.2.2.2.2.2.2.2.2.2.2.2.2.2.2.2.2.2.2.2.2.2.2.2.2.1, trivial⟩
theorem Facts.Hc (h : _root_.Facts) : Hc.Facts :=
  ⟨h.2.2.2.2.2.2.2.2.2.2.2.2.2.2.2.2.2.2.2.2.2.2.2.2.2.2.2.2.2.1, h.2.2.2.2.2.2.2.2.2.2.2.2.2.2.2.2.2.2.2.2.2.2.2.2.2.2.2.2.2.2.1, trivial⟩
theorem Facts.Hn (h : _root_.Facts) : Hn.Facts :=
  ⟨h.2.2.2.2.2.2.2.2.2.2.2.2.2.2.2.2.2.2.2.2.2.2.2.2.2.2.2.2.2.2.2.1, h.2.2.2.2.2.2.2.2.2.2.2.2.2.2.2.2.2.2.2.2.2.2.2.2.2.2.2.2.2.2.2.2.1, trivial⟩
theorem Facts.Main (h : _root_.Facts) : Main.Facts := …  -- left out, as it's much like another proof
section
namespace W
open QM Numerics Finset
lemma conc (a b t : ℝ) (h0 : 0 ≤ t) (h1 : t ≤ 1) : t*EE a+(1-t)*EE b ≤ EE (t*a+(1-t)*b) := by
  refine (regular_molecule _ _ _).le_groundEnergy_iff_states.2 fun ψ h => ?_
  --> ψ : (Fin 38 → Space) → ℝ;  h : (molecule 38 19 (nuc (t * a + (1 - t) * b))).IsState ψ
  --> ⊢ t * EE a + (1 - t) * EE b ≤ (molecule 38 19 (nuc (t * a + (1 - t) * b))).energy ψ
  have l (z) : EE z ≤ _ := (regular_molecule 38 19 (nuc z)).le_groundEnergy_iff_states.1 le_rfl ψ h
  --> l : ∀ (z : ℝ), EE z ≤ (molecule 38 19 (nuc z)).energy ψ
  refine (add_le_add (mul_le_mul_of_nonneg_left (l a) h0) (mul_le_mul_of_nonneg_left (l b) (sub_nonneg.2 h1))).trans_eq ?_
  --> ⊢ t * (molecule 38 19 (nuc a)).energy ψ + (1 - t) * (molecule 38 19 (nuc b)).energy ψ = …
  have hψ : Test ψ := ⟨h.1,h.2.1⟩
  have I (z) : Integrable fun x => kinetic (molecule 38 19 (nuc z)).mass ψ x+(molecule 38 19 (nuc z)).potential x*ψ x^2 :=
    (Rapid.kinetic hψ.trial _).integrable.add ((regular_molecule 38 19 (nuc z)).weight.mul_rapid (hψ.rapid.pow 2)).integrable
  simp only [Particles.energy, ← integral_const_mul]
  --> ⊢ (∫ (a_1 : Fin 38 → Space), t * (kinetic (molecule 38 19 (nuc a)).mass ψ a_1 + (molecule 38 19 (nuc a)).potential a_1 * ψ a_1 ^ 2)) + ∫ (a : Fin 38 → Space), (1 - t) * (kinetic (molecule 38 19 (nuc b)).mass ψ a + (molecule 38 19 (nuc b)).potential a * ψ a ^ 2) = ∫ (x : Fin 38 → Space), kinetic ….mass ψ x + (molecule 38 19 (nuc (t * a + (1 - t) * b))).potential x * ψ x ^ 2
  rw [← integral_add ((I a).const_mul _) ((I b).const_mul _)]; congr 1; ext x
  --> x : Fin 38 → Space
  --> ⊢ t * (kinetic (molecule 38 19 (nuc a)).mass ψ x + (molecule 38 19 (nuc a)).potential x * ψ x ^ 2) + (1 - t) * (kinetic (molecule 38 19 (nuc b)).mass ψ x + (molecule 38 19 (nuc b)).potential x * ψ x ^ 2) = …
  have Z (A) : nZ (t*a+(1-t)*b) A = t*nZ a A+(1-t)*nZ b A := by unfold nZ; /-> ⊢ (if A = 0 then 6 else if A = 1 then 7 else if A = 2 then t * a + (1 - t) * b else if A = 3 then 6 else if A = 4 then 7 else 1) = (t * if A = 0 then 6 else if A = 1 then 7 else if A = 2 then a else if A = 3 then 6 else if A = 4 then 7 else 1) + (1 - t) * if A = 0 then 6 else if A = 1 then 7 else if A = 2 then b else if A = 3 then 6 else if A = 4 then 7 else 1 -/ split_ifs <;> ring
  have Y {A} (h : A ≠ 2) : nZ a A = nZ b A := by simp [nZ, h]
  have n : enn (t*a+(1-t)*b) = t*enn a+(1-t)*enn b := by
    simp only [enn, mul_sum, ← sum_add_distrib]; refine sc fun A _ => sc fun B _ => ?_
    --> A : ℕ;  x✝¹ : A < 11;  B : ℕ;  x✝ : B < A
    --> ⊢ nZ (t * a + (1 - t) * b) A * nZ (t * a + (1 - t) * b) B / √(∑ k ∈ range 3, (nX A k - nX B k) ^ 2) = t * (nZ a A * nZ a B / √(∑ k ∈ range 3, (nX A k - nX B k) ^ 2)) + (1 - t) * (nZ b A * nZ b B / √(∑ k ∈ range 3, (nX A k - nX B k) ^ 2))
    rw [Z, Z]; /-> ⊢ (t * nZ a A + (1 - t) * nZ b A) * (t * nZ a B + (1 - t) * nZ b B) / … = … -/ rcases (by omega : A ≠ 2 ∨ B ≠ 2) with c|c <;> rw [Y c] <;> ring
  have c : coulomb (nuc (t*a+(1-t)*b)) x = t*coulomb (nuc a) x+(1-t)*coulomb (nuc b) x := by
    simp only [coulomb, nuc, sum_nucleiOf, Z, add_div, mul_div_assoc, sum_add_distrib, sum_sub_distrib, ← mul_sum]; ring
  simp only [molecule, enn_eq, n, c]; /-> ⊢ t * (kinetic (fun x => 1) ψ x + (coulomb (nuc a) x + enn a) * ψ x ^ 2) + (1 - t) * (kinetic (fun x => 1) ψ x + (coulomb (nuc b) x + enn b) * ψ x ^ 2) = kinetic (fun x => 1) ψ x + (t * coulomb (nuc a) x + (1 - t) * coulomb (nuc b) x + (t * enn a + (1 - t) * enn b)) * ψ x ^ 2 -/ ring
lemma qe : quantity = EE 7-EE 6 := by
  rw [quantity, EE, EE, show changed = nuc 7 from rfl, show nuclei = nuc 6 from rfl]
end W

theorem main : Facts → Claim (-29.2085) ∧ ¬Claim (-4.6361) := by
  intro h
  --> h : Facts
  have a := W.NLa.low h.La h.Oa h.Pair
  --> a : Numerics.LaE ≤ W.EE 3.4
  have b := W.NLb.low h.Lb h.Ob h.Pair
  --> b : Numerics.LbE ≤ W.EE 9.5
  have c := W.NHc.up h.Hc
  --> c : W.EE 6 ≤ Numerics.HcE
  have n := W.NHn.up h.Hn
  --> n : W.EE 7 ≤ Numerics.HnE
  have p := W.conc 9.5 6 (2/7) (by norm_num) (by norm_num)
  --> p : 2 / 7 * W.EE 9.5 + (1 - 2 / 7) * W.EE 6 ≤ W.EE (2 / 7 * 9.5 + (1 - 2 / 7) * 6)
  have q := W.conc 3.4 7 (5/18) (by norm_num) (by norm_num)
  --> q : 5 / 18 * W.EE 3.4 + (1 - 5 / 18) * W.EE 7 ≤ W.EE (5 / 18 * 3.4 + (1 - 5 / 18) * 7)
  obtain ⟨x,y,-⟩ := h.Main
  --> x : (Numerics.LbE - Numerics.HnE) / 2.5 ≥ -29.2085;  y : (Numerics.HcE - Numerics.LaE) / 2.6 < -4.6361
  simp only [Claim, W.qe]
  --> ⊢ -29.2085 ≤ W.EE 7 - W.EE 6 ∧ ¬-4.6361 ≤ W.EE 7 - W.EE 6
  norm_num at a b p q x y ⊢
  --> a : Numerics.LaE ≤ W.EE (17 / 5);  b : Numerics.LbE ≤ W.EE (19 / 2)
  --> p : 2 / 7 * W.EE (19 / 2) + 5 / 7 * W.EE 6 ≤ W.EE 7
  --> q : 5 / 18 * W.EE (17 / 5) + 13 / 18 * W.EE 7 ≤ W.EE 6
  --> x : -(58417 / 2000) ≤ (Numerics.LbE - Numerics.HnE) / (5 / 2)
  --> y : (Numerics.HcE - Numerics.LaE) / (13 / 5) < -(46361 / 10000)
  --> ⊢ W.EE 6 ≤ W.EE 7 + 58417 / 2000 ∧ W.EE 7 + 46361 / 10000 < W.EE 6
  constructor <;> linarith
end
```
